# BeN₂H₃⁺: spin 7: bounds proved in Lean

## Problem

I want rigorous lower and upper bounds on the lowest energy, in hartree, of the cluster BeN₂H₃⁺, among states with a total spin of at least 7. The Hamiltonian is the nonrelativistic Coulomb one, with fixed point nuclei, and the energy includes their repulsion. The Lean file below gives their positions in bohr.

## Result

The exact value is between -166.39864 and -121.50618. The bounds differ by 27% of the size of the lower one.

## The claim in Lean 4

```lean
import Mathlib

open MeasureTheory

abbrev Space := EuclideanSpace ℝ (Fin 3)

/-- `N` quantum particles: their masses, their potential energy, and a condition on their wave function. -/
structure Particles (N : ℕ) where
  mass : Fin N → ℝ
  potential : (Fin N → Space) → ℝ
  Allowed : ((Fin N → Space) → ℝ) → Prop

def Particles.IsState {N : ℕ} (S : Particles N) (ψ : (Fin N → Space) → ℝ) : Prop :=
  ContDiff ℝ (⊤ : ℕ∞) ψ ∧ HasCompactSupport ψ ∧ S.Allowed ψ ∧ ∫ x, ψ x ^ 2 = 1

noncomputable def kinetic {N : ℕ} (mass : Fin N → ℝ) (ψ : (Fin N → Space) → ℝ)
    (x : Fin N → Space) : ℝ :=
  ∑ i, ∑ k, fderiv ℝ ψ x (Pi.single i (EuclideanSpace.single k 1)) ^ 2 / (2 * mass i)

noncomputable def Particles.energy {N : ℕ} (S : Particles N) (ψ : (Fin N → Space) → ℝ) : ℝ :=
  ∫ x, (kinetic S.mass ψ x + S.potential x * ψ x ^ 2)

noncomputable def Particles.groundEnergy {N : ℕ} (S : Particles N) : ℝ :=
  sInf (S.energy '' {ψ | S.IsState ψ})

/-- The Pauli principle for electrons, of which the first `up` have spin up and the rest spin down. -/
def Pauli {N : ℕ} (up : ℕ) (ψ : (Fin N → Space) → ℝ) : Prop :=
  ∀ i j : Fin N, i ≠ j → (i.val < up ↔ j.val < up) → ∀ x, ψ (x ∘ Equiv.swap i j) = -ψ x

/-- The Coulomb energy of electrons at `x`, among nuclei given as (charge, position). -/
noncomputable def coulomb {N : ℕ} (nuclei : List (ℝ × Space)) (x : Fin N → Space) : ℝ :=
  ∑ i, ((∑ j ∈ Finset.Iio i, 1 / ‖x i - x j‖) - (nuclei.map fun n => n.1 / ‖x i - n.2‖).sum)

/-- The Coulomb repulsion of the nuclei, with each pair counted once. -/
noncomputable def nuclearRepulsion : List (ℝ × Space) → ℝ
  | [] => 0
  | n :: rest => (rest.map fun m => n.1 * m.1 / ‖n.2 - m.2‖).sum + nuclearRepulsion rest

/-- `N` electrons, `up` of them with spin up, among fixed nuclei. -/
noncomputable def molecule (N up : ℕ) (nuclei : List (ℝ × Space)) : Particles N where
  mass _ := 1
  potential x := coulomb nuclei x + nuclearRepulsion nuclei
  Allowed := Pauli up

/-- The same particles, with a further condition on their wave function. -/
def Particles.restrict {N : ℕ} (S : Particles N) (P : ((Fin N → Space) → ℝ) → Prop) : Particles N :=
  { S with Allowed := fun ψ => S.Allowed ψ ∧ P ψ }

/-- The same particles, with `V` added to their potential energy. -/
def Particles.perturb {N : ℕ} (S : Particles N) (V : (Fin N → Space) → ℝ) : Particles N :=
  { S with potential := fun x => S.potential x + V x }

/-- The energy levels, by the min-max principle. They are counted from 0, with multiplicity. -/
noncomputable def Particles.level {N : ℕ} (S : Particles N) (k : ℕ) : ℝ :=
  sInf {E | ∃ ψ : Fin (k + 1) → (Fin N → Space) → ℝ, ∀ c : Fin (k + 1) → ℝ, ∑ a, c a ^ 2 = 1 →
    S.IsState (∑ a, c a • ψ a) ∧ S.energy (∑ a, c a • ψ a) ≤ E}

noncomputable def mean {N : ℕ} (f ψ : (Fin N → Space) → ℝ) : ℝ :=
  ∫ x, f x * ψ x ^ 2

/-- The value of `A` in the ground state, or its least value if there are several: the lower limit of
`A ψ` as the energy of `ψ` tends to the lowest. -/
noncomputable def Particles.groundValue {N : ℕ} (S : Particles N) (A : ((Fin N → Space) → ℝ) → ℝ) : ℝ :=
  sSup {a | ∃ ε > 0, ∀ ψ, S.IsState ψ → S.energy ψ ≤ S.groundEnergy + ε → a ≤ A ψ}

noncomputable def nuclei : List (ℝ × Space) :=
  [(7, !₂[0.004, 0.644, 0.171]), (7, !₂[-0.001, -0.262, -1.933]), (4, !₂[0.003, -0.165, 3.152]),
   (1, !₂[-0.02, -0.739, 5.548]), (1, !₂[-0.018, 0.919, -3.506]), (1, !₂[0.007, -2.195, -2.317])]

noncomputable def quantity : ℝ :=
  (molecule 20 17 nuclei).groundEnergy

def Claim (bound : ℝ) : Prop :=
  bound ≤ quantity
```

## Numerical facts

These assertions were checked in ball arithmetic. The proof assumes them, as the proposition `Facts` about exact real numbers, with their definitions in the namespace `Numerics`. A body of `...` stands for an array in the certificate.

```python
# Left out here: 68 repetitive lines, which define qm_gauss_derivative, qm_gauss_coefficient, qm_boys_down, qm_hermite_coulomb, qm_expansion, qm_product, qm_overlap, qm_slopes, qm_triple, ZZ, XX.

def ne(s: Nat,A: Nat) -> Nat: ...
def en(s: Nat,A: Nat,j: Nat) -> Nat: ...
def ea(s: Nat,A: Nat,j: Nat) -> Real: ...
def ez(s: Nat,A: Nat,j: Nat) -> Real: ...
def ec(s: Nat,A: Nat,j: Nat) -> Real: ...
def md(s: Nat,A: Nat,j: Nat,n: Nat,i: Nat) -> Real: ...
def mb(s: Nat,A: Nat,j: Nat,n: Nat,i: Nat) -> Real: ...
def cq(A: Nat,j: Nat) -> Real: ...
def cv(A: Nat,j: Nat) -> Real: ...
def cw(w: Nat) -> Real: ...
def fe(s: Nat) -> Real: ...
def ga(a: Real,r: Real) -> Real:
    return exp(-a*r**2)
def so(v: Real,r: Real) -> Real:
    return 2*(1/sqrt(v))/sqrt(pi)*boys(0,(1/sqrt(v))**2*r**2)
def rr(k: Nat) -> Real:
    return k/2500
def lo(k: Nat,c: Real,u: Real,v: Real) -> Real:
    return min(c*u,c*(v if k<30000 else 0))
def lev(z: Real,n: Nat) -> Real:
    return -(z/(real(n)+1))**2/2
@table(2,6,30001)
def kin(s: Nat,A: Nat,k: Nat) -> Real:
    return sum(lo(k,ec(s,A,j)*(lev(ez(s,A,j),en(s,A,j))-3*ea(s,A,j)/2+ea(s,A,j)**2*rr(k)**2/2),ga(ea(s,A,j),rr(k)),ga(ea(s,A,j),rr(k+1))) for j in range(ne(s,A)))
@table(2,6,30001)
def sing(s: Nat,A: Nat,k: Nat) -> Real:
    return sum(lo(k,ec(s,A,j)*ez(s,A,j),ga(ea(s,A,j),rr(k)),ga(ea(s,A,j),rr(k+1))) for j in range(ne(s,A)))-ZZ(A)
@table(20,6,9,30002)
def st(w: Nat,A: Nat,j: Nat,k: Nat) -> Real:
    return so(cw(w)+cv(A,j),rr(k)) if k==0 else erf(1/sqrt(cw(w)+cv(A,j))*rr(k))/rr(k)
@table(2,21,6,30001)
def M0(s: Nat,w: Nat,A: Nat,k: Nat) -> Real:
    return ((kin(s,A,k)+lo(k,sing(s,A,k)+sum(min(cq(A,j)*erf(1/sqrt(cw(w)+cv(A,j))*rr(k)),cq(A,j)) for j in range(9)),1/rr(k),1/rr(k+1)) if k==30000 else kin(s,A,k)+(sing(s,A,k)/rr(1) if k==0 else lo(k,sing(s,A,k),1/rr(k),1/rr(k+1)))+(sum(lo(k,cq(A,j),st(w,A,j,k),st(w,A,j,k+1)) for j in range(9))))-1/sqrt(2*pi*cw(w))/6) if w<20 else sum(lo(k,-ec(s,A,j),ga(ea(s,A,j),rr(k)),ga(ea(s,A,j),rr(k+1))) for j in range(ne(s,A)))
@table(12,2,21,6,30001)
def MM(L: Nat,s: Nat,w: Nat,A: Nat,k: Nat) -> Real:
    return M0(s,w,A,k) if L==0 else min(MM(L-1,s,w,A,k),MM(L-1,s,w,A,min(k+2**(L-1),30000)))
def srch(n: Nat,k: Nat,x: Real) -> Nat:
    return k if n==0 else srch(n-1,k+2**(n-1) if real(k+2**(n-1))<x else k,x)
def dst(A: Nat,x: Real,y: Real,z: Real) -> Real:
    return sqrt((x-XX(A,0))**2+(y-XX(A,1))**2+(z-XX(A,2))**2)
def ix(L: Nat,A: Nat,x: Real,y: Real,z: Real) -> Nat:
    d=2500*dst(A,x,y,z)
    p=real(2**L)
    k=srch(18,0,d-0.468*p)
    return min(k,30000) if (k==0 or real(k)<d-0.468*p) and d+0.468*p<k+p else 30001
def anyw(n: Nat,b: Nat,L: Nat,s: Nat,e: Real,k0: Nat,k1: Nat,k2: Nat,k3: Nat,k4: Nat,k5: Nat) -> Nat:
    w=b+(n-1)
    return 0 if n==0 else 1 if k0<30001 and k1<30001 and k2<30001 and k3<30001 and k4<30001 and k5<30001 and e<MM(L,s,w,0,k0)+MM(L,s,w,1,k1)+MM(L,s,w,2,k2)+MM(L,s,w,3,k3)+MM(L,s,w,4,k4)+MM(L,s,w,5,k5) else anyw(n-1,b,L,s,e,k0,k1,k2,k3,k4,k5)
def mv(L: Nat,x: Real,i: Nat) -> Real:
    return x+(2*real(i)-1)*(0.000108*real(2**L))
def tree(L: Nat,n: Nat,b: Nat,s: Nat,e: Real,x: Real,y: Real,z: Real) -> Nat:
    return 0 if L<12 and anyw(n,b,L,s,e,ix(L,0,x,y,z),ix(L,1,x,y,z),ix(L,2,x,y,z),ix(L,3,x,y,z),ix(L,4,x,y,z),ix(L,5,x,y,z))==1 else 1 if L<4 else sum(tree(L-1,n,b,s,e,mv(L-1,x,i//4),mv(L-1,y,i//2%2),mv(L-1,z,i%2)) for i in range(8))
def job(t: Nat) -> Nat:
    return tree(18,20,0,t,fe(t),0,0,0) if t<2 else tree(18,1,20,t-2,-1,0,0,0) if t<4 else 0
def mom(z: Real,b: Real,l: Nat,j: Nat) -> Real:
    y=z/(z+b)
    return y**5 if l==1 else y**3-3*y**4+3*y**5 if j==1 else (2*z/(2*z+b))**3
def tm(s: Nat,A: Nat,j: Nat,l: Nat,m: Nat) -> Real:
    return sum(md(s,A,j,m+l,i)*mom(ez(s,A,j),mb(s,A,j,m+l,i),l,m) for i in range(8))
def trc(s: Nat) -> Real:
    return sum(ec(s,A,j)*(lev(ez(s,A,j),en(s,A,j))-lev(ez(s,A,j),m+l))*tm(s,A,j,l,m) for A in range(6) for j in range(ne(s,A)) for l in range(en(s,A,j)) for k in range(2*l+1) for m in range(en(s,A,j)-l))
EJ=sum(cq(A,i)*so(cv(A,i)+cv(D,j),0 if A==D else dst(D,XX(A,0),XX(A,1),XX(A,2)))*cq(D,j) for A in range(6) for i in range(9) for D in range(6) for j in range(9))
EL=17*fe(0)-trc(0)+3*fe(1)-trc(1)+NR-EJ/2
assert all(0<=ea(s,A,j) and 0<ez(s,A,j) and 0<=ec(s,A,j) and en(s,A,j)<3 for s in range(2) for A in range(6) for j in range(ne(s,A)))
assert all(all(0<=mb(s,A,j,n,i) for i in range(8)) and all(ga(ea(s,A,j),rr(k))<=sum(md(s,A,j,n,i) if mb(s,A,j,n,i)==0 else lo(k,md(s,A,j,n,i),exp(-mb(s,A,j,n,i)*rr(k)),exp(-mb(s,A,j,n,i)*rr(k+1))) for i in range(8)) for k in range(30001)) for s in range(2) for A in range(6) for j in range(ne(s,A)) for n in range(en(s,A,j)))
assert all(0<cv(A,j) for A in range(6) for j in range(9))
assert all(0<cw(w) for w in range(20))
assert all(0<=sing(s,A,0) for s in range(2) for A in range(6))
assert all(fe(s)<=sum(M0(s,19,A,30000) for A in range(6)) and -1<=sum(M0(s,20,A,30000) for A in range(6)) for s in range(2))
assert all(job(t)==0 for t in range(4))

def bA(p: Nat) -> Nat: ...
def ba(p: Nat) -> Real: ...
def bl(p: Nat,k: Nat) -> Nat: ...
def CC(s: Nat,i: Nat,p: Nat) -> Real: ...
def ov(p: Nat,q: Nat,k: Nat) -> Real:
    return qm_overlap(ba(p),XX(bA(p),k),bl(p,k),ba(q),XX(bA(q),k),bl(q,k))
def sp(p: Nat,q: Nat,k: Nat) -> Real:
    return qm_slopes(ba(p),XX(bA(p),k),bl(p,k),ba(q),XX(bA(q),k),bl(q,k))
@table(68,68)
def SS(p: Nat,q: Nat) -> Real:
    return ov(p,q,0)*ov(p,q,1)*ov(p,q,2)
@table(68,68,3,3)
def pr(p: Nat,q: Nat,k: Nat,t: Nat) -> Real:
    return qm_product(ba(p),XX(bA(p),k),bl(p,k),ba(q),XX(bA(q),k),bl(q,k),t)
@table(68,68,3)
def pc(p: Nat,q: Nat,k: Nat) -> Real:
    return (ba(p)*XX(bA(p),k)+ba(q)*XX(bA(q),k))/(ba(p)+ba(q))
def nu(p: Nat,q: Nat,A: Nat) -> Real:
    return 2*pi/(ba(p)+ba(q))*sum(pr(p,q,0,t0)*(sum(pr(p,q,1,t1)*(sum(pr(p,q,2,t2)*(qm_hermite_coulomb(ba(p)+ba(q),t0,t1,t2,pc(p,q,0)-XX(A,0),pc(p,q,1)-XX(A,1),pc(p,q,2)-XX(A,2))) for t2 in range(bl(p,2)+bl(q,2)+1))) for t1 in range(bl(p,1)+bl(q,1)+1))) for t0 in range(bl(p,0)+bl(q,0)+1))
def ee(p: Nat,q: Nat,r: Nat,s: Nat) -> Real:
    a=ba(p)+ba(q)
    b=ba(r)+ba(s)
    return 2*pi**2*sqrt(pi/(a+b))/(a*b)*sum(pr(p,q,0,t0)*(sum(pr(p,q,1,t1)*(sum(pr(p,q,2,t2)*(sum(pr(r,s,0,u0)*(sum(pr(r,s,1,u1)*(sum(pr(r,s,2,u2)*((-1)**(u0+u1+u2)*qm_hermite_coulomb(a*b/(a+b),t0+u0,t1+u1,t2+u2,pc(p,q,0)-pc(r,s,0),pc(p,q,1)-pc(r,s,1),pc(p,q,2)-pc(r,s,2))) for u2 in range(bl(r,2)+bl(s,2)+1))) for u1 in range(bl(r,1)+bl(s,1)+1))) for u0 in range(bl(r,0)+bl(s,0)+1))) for t2 in range(bl(p,2)+bl(q,2)+1))) for t1 in range(bl(p,1)+bl(q,1)+1))) for t0 in range(bl(p,0)+bl(q,0)+1))
@table(2,17,17)
def WW(s: Nat,i: Nat,j: Nat) -> Real:
    return sum(CC(s,j,p)*sum(SS(p,q)*CC(s,i,q) for q in range(68)) for p in range(68))-sum(WW(s,k,j)*WW(s,k,i)/WW(s,k,k) for k in range(i))
@table(2,17,68)
def UU(s: Nat,i: Nat,p: Nat) -> Real:
    return (CC(s,i,p)-sum(WW(s,k,i)/sqrt(WW(s,k,k))*UU(s,k,p) for k in range(i)))/sqrt(WW(s,i,i))
@table(68,68)
def PP(p: Nat,q: Nat) -> Real:
    return sum(UU(0,i,p)*UU(0,i,q) for i in range(17))
@table(68,68)
def QQ(p: Nat,q: Nat) -> Real:
    return sum(UU(1,i,p)*UU(1,i,q) for i in range(3))
def hone(p: Nat,q: Nat) -> Real:
    return (sp(p,q,0)*ov(p,q,1)*ov(p,q,2)+ov(p,q,0)*sp(p,q,1)*ov(p,q,2)+ov(p,q,0)*ov(p,q,1)*sp(p,q,2))/2-sum(ZZ(A)*nu(p,q,A) for A in range(6))
EU=NR+sum((PP(p,q)+QQ(p,q))*hone(p,q) for p in range(68) for q in range(68))+sum(((PP(p,q)+QQ(p,q))*(PP(r,s)+QQ(r,s))-PP(p,s)*PP(q,r)-QQ(p,s)*QQ(q,r))*ee(p,q,r,s) for p in range(68) for q in range(68) for r in range(68) for s in range(68))/2
assert all(0<ba(p) for p in range(68))
assert all(0<WW(s,i,i) for s in range(2) for i in range(17))

assert -166.39864<EL and EU< -121.50618
```

The certificate's arrays, by value or by size: bA: 68; ba: 68; bl: 68 × 3; CC: 2 × 17 × 68; ne = [[7, 5, 4, 184, 13, 7], [4, 4, 2, 2, 108, 169]]; ea: 2 × 6 × 400; ez: 2 × 6 × 400; en: 2 × 6 × 400; ec: 2 × 6 × 400; md: 2 × 6 × 400 × 2 × 8; mb: 2 × 6 × 400 × 2 × 8; cq: 6 × 9; cv: 6 × 9; cw: 20; fe = [-1.0826874077394164, -5.907504448503126].

## Proof

Comments that start with `-->` or `/->` are Lean's own output: what is new in the first goal and its hypotheses before the next tactic, apart from very long entries. In them, … is a subterm that hasn't changed since that goal or hypothesis was last shown.

```lean
-- Left out here: 1281 repetitive declarations (Config, unit, unitOf, …, RR).
section
open QM Numerics Finset
noncomputable def VN (y:Space):ℝ := -∑ a∈range 6,ZZ a/‖y-RR a‖
lemma nuc : nuclei=nucleiOf 6 ZZ XX := rfl
lemma nr : nuclearRepulsion nuclei=NR := by rw [nuc,nuclearRepulsion_nucleiOf];rfl
lemma vn (y:Space): -(nuclei.map fun n=>n.1/‖y-n.2‖).sum=VN y := by rw [nuc,sum_nucleiOf];rfl
end

-- Module G
def G.Facts : Prop :=
  (∀ «s» : ℕ, «s» < (2 : ℕ) → (∀ «A» : ℕ, «A» < (6 : ℕ) → (∀ «j» : ℕ, «j» < (Numerics.«ne» «s» «A») → (((0 : ℝ) ≤ (Numerics.«ea» «s» «A» «j»)) ∧ (((0 : ℝ) < (Numerics.«ez» «s» «A» «j»)) ∧ (((0 : ℝ) ≤ (Numerics.«ec» «s» «A» «j»)) ∧ ((Numerics.«en» «s» «A» «j») < (3 : ℕ)))))))) … (the rest restates the numerics in Lean)
section
open QM Numerics Finset
noncomputable def bin (r:ℝ):ℕ:=min ⌊2500*r⌋₊ 30000
lemma binl {r:ℝ} (h:0≤r):rr (bin r)≤r:=by
 have:=Nat.floor_le (show 0≤2500*r by positivity)
 --> this : ↑⌊2500 * r⌋₊ ≤ 2500 * r
 have:(bin r:ℝ)≤⌊2500*r⌋₊:=Nat.cast_le.2 (min_le_left _ _)
 unfold rr;/-> ⊢ ↑(bin r) / 2500 ≤ r -/ linarith
lemma binu {r:ℝ} (h:bin r<30000):r≤rr (bin r+1):=by
 have e:bin r=⌊2500*r⌋₊:=by unfold bin at *;/-> h : min ⌊2500 * r⌋₊ 30000 < 30000  ⊢ min ⌊2500 * r⌋₊ 30000 = ⌊2500 * r⌋₊ -/ omega
 have:=Nat.lt_floor_add_one (2500*r)
 --> this : 2500 * r < ↑⌊2500 * r⌋₊ + 1
 rw [e,rr];push_cast;/-> ⊢ r ≤ (↑⌊2500 * r⌋₊ + 1) / 2500 -/ linarith
lemma rr0 (k):0≤rr k:=by unfold rr;positivity
lemma lole {r:ℝ} (h:0≤r) (c:ℝ) (g:ℝ→ℝ) (p:0≤g r) (m:∀x y,rr (bin r)≤x→x≤y→ g y≤g x):
 lo (bin r) c (g (rr (bin r))) (g (rr (bin r+1)))≤c*g r:=by
 rcases le_total 0 c with k|k
 --> k : 0 ≤ c
 · refine (min_le_right _ _).trans (mul_le_mul_of_nonneg_left ?_ k)
   --> ⊢ (if bin r < 30000 then g (rr (bin r + 1)) else 0) ≤ g r
   split_ifs with b
   --> b : bin r < 30000  ⊢ g (rr (bin r + 1)) ≤ g r
   exacts [m _ _ (binl h) (binu b),p]
 --> k : c ≤ 0
 · exact (min_le_left _ _).trans (mul_le_mul_of_nonpos_left (m _ _ le_rfl (binl h)) k)
lemma gam {a x y:ℝ} (h:0≤a) (p:0≤x) (q:x≤y):ga a y≤ga a x:=by
 simp only [ga,neg_mul];gcongr
lemma loga {r a:ℝ} (h:0≤r) (p:0≤a) (c:ℝ):lo (bin r) c (ga a (rr (bin r))) (ga a (rr (bin r+1)))≤c*ga a r:=
 lole h c (ga a) (Real.exp_pos _).le fun _ _ u v=>gam p ((rr0 _).trans u) v
lemma mmle (s w A i L:ℕ):∀k,k≤ i→i<k+2^L→MM L s w A (min k 30000)≤M0 s w A (min i 30000):=by
 induction L with
 | zero=>
  --> ⊢ ∀ k ≤ i, i < k + 2 ^ 0 → MM 0 s w A (min k 30000) ≤ M0 s w A (min i 30000)
  intro k a b
  --> k : ℕ;  a : k ≤ i;  b : i < k + 2 ^ 0
  obtain rfl:k=i:=by omega
  --> ⊢ MM 0 s w A (min k 30000) ≤ M0 s w A (min k 30000)
  rw [MM];/-> ⊢ (if 0 = 0 then M0 s w A (min k 30000) else min (MM (0 - 1) s w A (min k 30000)) (MM (0 - 1) s w A (min (min k 30000 + 2 ^ (0 - 1)) 30000))) ≤ M0 s w A (min k 30000) -/ simp
 | succ L ih=>
  --> ih : ∀ k ≤ i, i < k + 2 ^ L → MM L s w A (min k 30000) ≤ M0 s w A (min i 30000)
  --> ⊢ ∀ k ≤ i, i < k + 2 ^ (L + 1) → MM (L + 1) s w A (min k 30000) ≤ M0 s w A (min i 30000)
  intro k a b
  --> k : ℕ;  a : k ≤ i;  b : i < k + 2 ^ (L + 1)
  rw [MM];simp only [Nat.add_one_ne_zero,if_false,dite_false,Nat.add_sub_cancel]
  --> ⊢ min (MM L s w A (min k 30000)) (MM L s w A (min (min k 30000 + 2 ^ L) 30000)) ≤ M0 s w A (min i 30000)
  by_cases c:i<k+2^L
  --> c : i < k + 2 ^ L
  · exact (min_le_left _ _).trans (ih k a c)
  --> c : ¬i < k + 2 ^ L
  · have e (p:ℕ):min (min k 30000+p) 30000=min (k+p) 30000:=by omega
    rw [e];/-> ⊢ min (MM L s w A (min k 30000)) (MM L s w A (min (k + 2 ^ L) 30000)) ≤ M0 s w A (min i 30000) -/ exact (min_le_right _ _).trans (ih _ (by omega) (by omega))
lemma dste (A x y z):dst A x y z=‖!₂[x,y,z]-RR A‖:=by
 simp [dst,EuclideanSpace.norm_eq,Fin.sum_univ_three,RR]
def Nr (L:ℕ) (a x:ℝ):Prop:=|a-x|≤0.000108*2^L
lemma ixle {L A x y z} {p:Space} (a:Nr L (p 0) x) (b:Nr L (p 1) y) (c:Nr L (p 2) z) (s w) (h:ix L A x y z<30001):
 MM L s w A (ix L A x y z)≤M0 s w A (bin ‖p-RR A‖):=by
 have d:‖p-!₂[x,y,z]‖≤0.0001872*2^L:=by
  rw [EuclideanSpace.norm_eq,Real.sqrt_le_left (by positivity)]
  --> ⊢ ∑ i, ‖(p - !₂[x, y, z]).ofLp i‖ ^ 2 ≤ (1872e-7 * 2 ^ L) ^ 2
  have f {u v} (h:Nr L u v):=pow_le_pow_left₀ (abs_nonneg _) h 2
  --> f : ∀ {u v : ℝ}, Nr L u v → |u - v| ^ 2 ≤ (108e-6 * 2 ^ L) ^ 2
  simp only [sq_abs] at f
  --> f : ∀ {u v : ℝ}, Nr L u v → (u - v) ^ 2 ≤ (108e-6 * 2 ^ L) ^ 2
  simp [Fin.sum_univ_three];/-> ⊢ (p.ofLp 0 - x) ^ 2 + (p.ofLp 1 - y) ^ 2 + (p.ofLp 2 - z) ^ 2 ≤ (1872e-7 * 2 ^ L) ^ 2 -/ nlinarith [f a,f b,f c,sq_nonneg ((2:ℝ)^L)]
 have e:=abs_norm_sub_norm_le (p-RR A) (!₂[x,y,z]-RR A)
 --> e : |‖p - RR A‖ - ‖!₂[x, y, z] - RR A‖| ≤ ‖p - RR A - (!₂[x, y, z] - RR A)‖
 rw [sub_sub_sub_cancel_right,←dste,abs_le] at e
 --> e : -‖p - !₂[x, y, z]‖ ≤ ‖p - RR A‖ - dst A x y z ∧ ‖p - RR A‖ - dst A x y z ≤ ‖p - !₂[x, y, z]‖
 simp only [ix] at h ⊢
 --> h : (if (srch 18 0 (2500 * dst A x y z - 0.468 * ↑(2 ^ L)) = 0 ∨ ↑(srch 18 0 (2500 * dst A x y z - 0.468 * ↑(2 ^ L))) < 2500 * dst A x y z - 0.468 * ↑(2 ^ L)) ∧ 2500 * dst A x y z + 0.468 * ↑(2 ^ L) < ↑(srch 18 0 (2500 * dst A x y z - 0.468 * ↑(2 ^ L))) + ↑(2 ^ L) then min (srch 18 0 (2500 * dst A x y z - 0.468 * ↑(2 ^ L))) 30000 else 30001) < 30001
 --> ⊢ MM L s w A (if (srch 18 0 (2500 * dst A x y z - 0.468 * ↑(2 ^ L)) = 0 ∨ ↑(srch 18 0 (2500 * dst A x y z - 0.468 * ↑(2 ^ L))) < 2500 * dst A x y z - 0.468 * ↑(2 ^ L)) ∧ 2500 * dst A x y z + 0.468 * ↑(2 ^ L) < ↑(srch 18 0 (2500 * dst A x y z - 0.468 * ↑(2 ^ L))) + ↑(2 ^ L) then min (srch 18 0 (2500 * dst A x y z - 0.468 * ↑(2 ^ L))) 30000 else 30001) ≤ M0 s w A (bin ‖p - RR A‖)
 generalize srch _ _ _=k at h ⊢
 --> k : ℕ;  h : (if (k = 0 ∨ ↑k < …) ∧ … < ↑k + ↑(2 ^ L) then min k 30000 else 30001) < 30001
 --> ⊢ MM L s w A (if (k = 0 ∨ ↑k < …) ∧ … < ↑k + ↑(2 ^ L) then min k 30000 else 30001) ≤ M0 s w A (bin ‖p - RR A‖)
 split_ifs at h ⊢ with t
 swap;/-> t : ¬((k = 0 ∨ ↑k < 2500 * dst A x y z - 0.468 * ↑(2 ^ L)) ∧ 2500 * dst A x y z + 0.468 * ↑(2 ^ L) < ↑k + ↑(2 ^ L));  h : 30001 < 30001  ⊢ MM L s w A 30001 ≤ M0 s w A (bin ‖p - RR A‖) -/ omega
 --> t : (k = 0 ∨ ↑k < 2500 * dst A x y z - 0.468 * ↑(2 ^ L)) ∧ 2500 * dst A x y z + 0.468 * ↑(2 ^ L) < ↑k + ↑(2 ^ L)
 --> h : min k 30000 < 30001  ⊢ MM L s w A (min k 30000) ≤ M0 s w A (bin ‖p - RR A‖)
 push_cast at t
 --> t : (k = 0 ∨ ↑k < 2500 * dst A x y z - 0.468 * 2 ^ L) ∧ 2500 * dst A x y z + 0.468 * 2 ^ L < ↑k + 2 ^ L
 apply mmle
 --> ⊢ k ≤ ⌊2500 * ‖p - RR A‖⌋₊
 · rcases t.1 with t|t
   --> t : k = 0
   · omega
   --> t : ↑k < 2500 * dst A x y z - 0.468 * 2 ^ L
   · apply Nat.le_floor;/-> ⊢ ↑k ≤ 2500 * ‖p - RR A‖ -/ linarith [e.1]
 --> ⊢ ⌊2500 * ‖p - RR A‖⌋₊ < k + 2 ^ L
 · rw [Nat.floor_lt (by positivity)];push_cast;/-> ⊢ 2500 * ‖p - RR A‖ < ↑k + 2 ^ L -/ linarith [e.2,t.2]
def Good (n b s:ℕ) (e:ℝ) (p:Space):Prop:=∃w<n,e≤∑A∈range 6,M0 s (b+w) A (bin ‖p-RR A‖)
lemma anyok {L x y z s e o} {p:Space} (a:Nr L (p 0) x) (b:Nr L (p 1) y) (c:Nr L (p 2) z) (n)
 (h:anyw n o L s e (ix L 0 x y z) (ix L 1 x y z) (ix L 2 x y z) (ix L 3 x y z) (ix L 4 x y z) (ix L 5 x y z)=1):Good n o s e p:=by
 induction n with
 --> h : anyw 0 o L s e (ix L 0 x y z) (ix L 1 x y z) (ix L 2 x y z) (ix L 3 x y z) (ix L 4 x y z) (ix L 5 x y z) = 1
 --> ⊢ Good 0 o s e p
 | zero=>rw [anyw] at h;simp at h
 | succ n ih=>
  --> ih : anyw n o L s e (ix L 0 x y z) (ix L 1 x y z) (ix L 2 x y z) (ix L 3 x y z) (ix L 4 x y z) (ix L 5 x y z) = 1 → Good n o s e p
  --> h : anyw (n + 1) o L s e (ix L 0 x y z) (ix L 1 x y z) (ix L 2 x y z) (ix L 3 x y z) (ix L 4 x y z) (ix L 5 x y z) = 1
  --> ⊢ Good (n + 1) o s e p
  rw [anyw] at h;simp only [Nat.add_one_ne_zero,if_false,dite_false,Nat.add_sub_cancel,and_assoc] at h
  split_ifs at h with t
  --> t : ix L 0 x y z < 30001 ∧ ix L 1 x y z < 30001 ∧ ix L 2 x y z < 30001 ∧ ix L 3 x y z < 30001 ∧ ix L 4 x y z < 30001 ∧ ix L 5 x y z < 30001 ∧ e < MM L s (o + n) 0 (ix L 0 x y z) + MM L s (o + n) 1 (ix L 1 x y z) + MM L s (o + n) 2 (ix L 2 x y z) + MM L s (o + n) 3 (ix L 3 x y z) + MM L s (o + n) 4 (ix L 4 x y z) + MM L s (o + n) 5 (ix L 5 x y z)
  --> h : 1 = 1
  · obtain ⟨_,_,_,_,_,_,t⟩:=t
    --> left✝⁵ : ix L 0 x y z < 30001;  left✝⁴ : ix L 1 x y z < 30001;  left✝³ : ix L 2 x y z < 30001
    --> left✝² : ix L 3 x y z < 30001;  left✝¹ : ix L 4 x y z < 30001;  left✝ : ix L 5 x y z < 30001
    --> t : e < MM L s (o + n) 0 (ix L 0 x y z) + MM L s (o + n) 1 (ix L 1 x y z) + MM L s (o + n) 2 (ix L 2 x y z) + MM L s (o + n) 3 (ix L 3 x y z) + MM L s (o + n) 4 (ix L 4 x y z) + MM L s (o + n) 5 (ix L 5 x y z)
    refine ⟨n,by omega,t.le.trans ?_⟩
    --> ⊢ MM L s (o + n) 0 (ix L 0 x y z) + MM L s (o + n) 1 (ix L 1 x y z) + MM L s (o + n) 2 (ix L 2 x y z) + MM L s (o + n) 3 (ix L 3 x y z) + MM L s (o + n) 4 (ix L 4 x y z) + MM L s (o + n) 5 (ix L 5 x y z) ≤ ∑ A ∈ range 6, M0 s (o + n) A (bin ‖p - RR A‖)
    simp only [sum_range_succ,sum_range_zero,zero_add]
    --> ⊢ … ≤ M0 s (o + n) 0 (bin ‖p - RR 0‖) + M0 s (o + n) 1 (bin ‖p - RR 1‖) + M0 s (o + n) 2 (bin ‖p - RR 2‖) + M0 s (o + n) 3 (bin ‖p - RR 3‖) + M0 s (o + n) 4 (bin ‖p - RR 4‖) + M0 s (o + n) 5 (bin ‖p - RR 5‖)
    gcongr ?_+?_+?_+?_+?_+?_ <;> apply ixle a b c <;> with_reducible assumption
  --> t : ¬(ix L 0 x y z < 30001 ∧ ix L 1 x y z < 30001 ∧ ix L 2 x y z < 30001 ∧ ix L 3 x y z < 30001 ∧ ix L 4 x y z < 30001 ∧ ix L 5 x y z < 30001 ∧ e < MM L s (o + n) 0 (ix L 0 x y z) + MM L s (o + n) 1 (ix L 1 x y z) + MM L s (o + n) 2 (ix L 2 x y z) + MM L s (o + n) 3 (ix L 3 x y z) + MM L s (o + n) 4 (ix L 4 x y z) + MM L s (o + n) 5 (ix L 5 x y z))
  --> h : anyw n o L s e (ix L 0 x y z) (ix L 1 x y z) (ix L 2 x y z) (ix L 3 x y z) (ix L 4 x y z) (ix L 5 x y z) = 1
  · obtain ⟨w,u,v⟩:=ih h;/-> w : ℕ;  u : w < n;  v : e ≤ ∑ A ∈ range 6, M0 s (o + w) A (bin ‖p - RR A‖) -/ exact ⟨w,by omega,v⟩
lemma half {L a x} (h:Nr (L+1) a x):∃i∈range 2,Nr L a (mv L x i):=by
 simp only [Nr,abs_le,mv,pow_succ] at *
 --> h : -(108e-6 * (2 ^ L * 2)) ≤ a - x ∧ a - x ≤ 108e-6 * (2 ^ L * 2)
 --> ⊢ ∃ i ∈ range 2, -(108e-6 * 2 ^ L) ≤ a - (x + (2 * ↑i - 1) * (108e-6 * ↑(2 ^ L))) ∧ a - (x + (2 * ↑i - 1) * (108e-6 * ↑(2 ^ L))) ≤ 108e-6 * 2 ^ L
 rcases le_total a x with t|t
 --> t : a ≤ x
 · refine ⟨0,by simp,?_,?_⟩ <;> push_cast <;> linarith [h.1,h.2]
 --> t : x ≤ a
 · refine ⟨1,by simp,?_,?_⟩ <;> push_cast <;> linarith [h.1,h.2]
lemma treeok {n o s e} (p:Space) (L):∀x y z,Nr L (p 0) x→Nr L (p 1) y→Nr L (p 2) z→tree L n o s e x y z=0→Good n o s e p:=by
 induction L using Nat.strong_induction_on with
 | _ L ih=>
  --> ih : ∀ m < L, ∀ (x y z : ℝ), Nr m (p.ofLp 0) x → Nr m (p.ofLp 1) y → Nr m (p.ofLp 2) z → tree m n o s e x y z = 0 → Good n o s e p
  intro x y z a b c h
  --> x y z : ℝ;  a : Nr L (p.ofLp 0) x;  b : Nr L (p.ofLp 1) y;  c : Nr L (p.ofLp 2) z
  --> h : tree L n o s e x y z = 0
  rw [tree] at h
  --> h : (if L < 12 ∧ anyw n o L s e (ix L 0 x y z) (ix L 1 x y z) (ix L 2 x y z) (ix L 3 x y z) (ix L 4 x y z) (ix L 5 x y z) = 1 then 0 else if L < 4 then 1 else ∑ i ∈ range 8, tree (L - 1) n o s e (mv (L - 1) x (i / 4)) (mv (L - 1) y (i / 2 % 2)) (mv (L - 1) z (i % 2))) = 0
  split_ifs at h with t u
  --> t : L < 12 ∧ anyw n o L s e (ix L 0 x y z) (ix L 1 x y z) (ix L 2 x y z) (ix L 3 x y z) (ix L 4 x y z) (ix L 5 x y z) = 1
  --> h : 0 = 0
  · exact anyok a b c n t.2
  --> t : ¬(L < 12 ∧ anyw n o L s e (ix L 0 x y z) (ix L 1 x y z) (ix L 2 x y z) (ix L 3 x y z) (ix L 4 x y z) (ix L 5 x y z) = 1)
  --> u : ¬L < 4
  --> h : ∑ i ∈ range 8, tree (L - 1) n o s e (mv (L - 1) x (i / 4)) (mv (L - 1) y (i / 2 % 2)) (mv (L - 1) z (i % 2)) = 0
  obtain ⟨K,rfl⟩:∃K,L=K+1:=⟨L-1,by omega⟩
  obtain ⟨i,hi,a⟩:=half a
  --> i : ℕ;  hi : i ∈ range 2;  a : Nr K (p.ofLp 0) (mv K x i)
  obtain ⟨j,hj,b⟩:=half b
  --> j : ℕ;  hj : j ∈ range 2;  b : Nr K (p.ofLp 1) (mv K y j)
  obtain ⟨k,hk,c⟩:=half c
  --> k : ℕ;  hk : k ∈ range 2;  c : Nr K (p.ofLp 2) (mv K z k)
  simp only [sum_eq_zero_iff,Nat.add_sub_cancel] at h
  --> h : ∀ i ∈ range 8, tree K n o s e (mv K x (i / 4)) (mv K y (i / 2 % 2)) (mv K z (i % 2)) = 0
  exact ih K (by omega) _ _ _ a b c (by rw [mem_range] at hi hj hk;have q:=h (4*i+2*j+k) (mem_range.2 (by omega));/-> hi : i < 2;  hj : j < 2;  hk : k < 2;  q : tree K n o s e (mv K x ((4 * i + 2 * j + k) / 4)) (mv K y ((4 * i + 2 * j + k) / 2 % 2)) (mv K z ((4 * i + 2 * j + k) % 2)) = 0  ⊢ tree K n o s e (mv K x i) (mv K y j) (mv K z k) = 0 -/ rwa [show (4*i+2*j+k)/4=i by omega,show (4*i+2*j+k)/2%2=j by omega,show (4*i+2*j+k)%2=k by omega] at q)
lemma allok {n o s e} (h:tree 18 n o s e 0 0 0=0) (w) (hw:w<n) (f:e≤∑A∈range 6,M0 s (o+w) A 30000) (p):Good n o s e p:=by
 by_cases t:‖p‖≤28
 --> t : ‖p‖ ≤ 28
 · have a (k):Nr 18 (p k) 0:=by
    have:|p k|≤‖p‖:=PiLp.norm_apply_le p k
    norm_num [Nr];/-> ⊢ |p.ofLp k| ≤ 442368 / 15625 -/ linarith
   exact treeok p 18 _ _ _ (a 0) (a 1) (a 2) h
 --> t : ¬‖p‖ ≤ 28
 · refine ⟨w,hw,f.trans (sum_congr rfl fun A hA=>congrArg _ ?_).le⟩
   --> A : ℕ;  hA : A ∈ range 6  ⊢ 30000 = bin ‖p - RR A‖
   have:‖RR A‖≤6:=by
    rw [EuclideanSpace.norm_eq,Real.sqrt_le_left (by norm_num)]
    --> ⊢ ∑ i, ‖(RR A).ofLp i‖ ^ 2 ≤ 6 ^ 2
    rw [mem_range] at hA
    --> hA : A < 6
    interval_cases A <;> simp [RR,XX,Fin.sum_univ_three] <;> norm_num
   refine (min_eq_right (Nat.le_floor ?_)).symm
   --> ⊢ ↑30000 ≤ 2500 * ‖p - RR A‖
   push_cast;/-> ⊢ 30000 ≤ 2500 * ‖p - RR A‖ -/ linarith [norm_sub_norm_le p (RR A)]
end

-- Module H
section
open QM Numerics Finset
@[fun_prop] lemma gsm (a:ℝ) (R:Space):ContDiff ℝ (⊤:ℕ∞) fun x:Space=>ga a ‖x-R‖:=
 (contDiff_const.mul ((contDiff_id.sub contDiff_const).norm_sq ℝ)).exp
lemma gte {a:ℝ} (h:0≤a) (R:Space):Tempered fun x:Space=>ga a ‖x-R‖:=by
 unfold ga
 --> ⊢ Tempered fun x => Real.exp (-a * ‖x - R‖ ^ 2)
 rcases h.eq_or_lt with rfl|h
 --> h : 0 ≤ 0  ⊢ Tempered fun x => Real.exp (-0 * ‖x - R‖ ^ 2)
 · simp;/-> ⊢ Tempered fun x => 1 -/ fun_prop
 --> h : 0 < a
 · apply Trial.tempered;/-> ⊢ Trial fun x => Real.exp (-a * ‖x - R‖ ^ 2) -/ fun_prop (disch:=positivity)
noncomputable def gg (a:ℝ) (R x:Space):=ga a ‖x-R‖
lemma gsq (a R x):gg (a/2) R x^2=gg a R x:=by
 unfold gg ga;rw [sq,←Real.exp_add];congr 1;/-> ⊢ -(a / 2) * ‖x - R‖ ^ 2 + -(a / 2) * ‖x - R‖ ^ 2 = -a * ‖x - R‖ ^ 2 -/ ring
lemma gpd (a R k):pd (unit k) (gg a R)=fun x=>(-2*a)*((x k-R k)*gg a R x):=by
 have e:gg a R=gto a R 0:=by ext x;/-> x : Space  ⊢ gg a R x = gto a R 0 x -/ simp [gg,ga,gto]
 rw [e,pd_gto];ext x;/-> x : Space  ⊢ ↑(0 k) * gto a R (Function.update 0 k (0 k - 1)) x - 2 * a * gto a R (Function.update 0 k (0 k + 1)) x = -2 * a * ((x.ofLp k - R.ofLp k) * gto a R 0 x) -/ fin_cases k <;> simp [gto,Fin.prod_univ_three]
lemma glap (a R x):lap (gg a R) x=(4*a^2*‖x-R‖^2-6*a)*gg a R x:=by
 have e:gg a R=gto a R 0:=by ext x;/-> ⊢ gg a R x = gto a R 0 x -/ simp [gg,ga,gto]
 rw [e,lap_gto];simp [gto,Fin.prod_univ_three,Fin.sum_univ_three,EuclideanSpace.norm_sq_eq];ring
noncomputable def pot (a z:ℝ) (n:ℕ) (R x:Space):=gg a R x*(z/‖x-R‖+lev z n-3*a/2+a^2*‖x-R‖^2/2)
lemma wpot {a:ℝ} (h:0≤a) (z n R):Weight (pot a z n R):=by
 have:Tempered (gg a R):=gte h R
 unfold pot;/-> ⊢ Weight fun x => gg a R x * (z / ‖x - R‖ + lev z n - 3 * a / 2 + a ^ 2 * ‖x - R‖ ^ 2 / 2) -/ fun_prop
lemma loc {a z:ℝ} (ha:0≤a) (hz:0<z) (n R) {u:Space→ℝ} (hu:Test u):
 ∫x,pot a z n R x*u x^2≤(∫x,gg a R x*gradSq u x)/2+∑q∈hydrogenShells n,(lev z n-lev z (q.2.2+q.1))*(∫x,hydrogenState z q (x-R)*gg (a/2) R x*u x)^2:=by
 have t:Tempered (gg (a/2) R):=gte (by positivity) R
 have s:ContDiff ℝ (⊤:ℕ∞) (gg (a/2) R):=gsm _ _
 have t1 (k):Tempered (pd (unit k) (gg (a/2) R)):=by rw [gpd];/-> ⊢ Tempered fun x => -2 * (a / 2) * ((x.ofLp k - R.ofLp k) * gg (a / 2) R x) -/ fun_prop
 have l:=glap (a/2) R
 --> l : ∀ (x : Space), lap (gg (a / 2) R) x = (4 * (a / 2) ^ 2 * ‖x - R‖ ^ 2 - 6 * (a / 2)) * gg (a / 2) R x
 simp only [pot,←gsq a]
 --> ⊢ ∫ (x : Space), gg (a / 2) R x ^ 2 * (z / ‖x - R‖ + lev z n - 3 * a / 2 + a ^ 2 * ‖x - R‖ ^ 2 / 2) * u x ^ 2 ≤ (∫ (x : Space), gg (a / 2) R x ^ 2 * gradSq u x) / 2 + …
 generalize gg (a/2) R=g at *
 --> g : Space → ℝ;  t : Tempered g;  s : ContDiff ℝ (↑⊤) g;  t1 : ∀ (k : Fin 3), Tempered (pd (unit k) g)
 --> l : ∀ (x : Space), lap g x = (4 * (a / 2) ^ 2 * ‖x - R‖ ^ 2 - 6 * (a / 2)) * g x
 --> ⊢ ∫ (x : Space), g x ^ 2 * … * u x ^ 2 ≤ (∫ (x : Space), g x ^ 2 * gradSq u x) / 2 + ∑ q ∈ hydrogenShells n, (lev z n - lev z (q.2.2 + q.1)) * (∫ (x : Space), hydrogenState z q (x - R) * g x * u x) ^ 2
 have v:Test fun x=>g x*u x:=⟨s.mul hu.smooth,hu.compact.mul_left⟩
 have H:=hydrogen_shells hz R n v
 --> H : (bohrLevel z n * ∫ (x : Space), (g x * u x) ^ 2) - ∑ q ∈ hydrogenShells n, (bohrLevel z n - bohrLevel z (q.2.2 + q.1)) * (∫ (x : Space), hydrogenState z q (x - R) * (g x * u x)) ^ 2 ≤ form₁ (fun x => -z / ‖x - R‖) (fun x => g x * u x) fun x => g x * u x
 rw [form₁_self (by fun_prop) v.trial,show bohrLevel=lev from rfl] at H
 --> H : (lev z n * ∫ (x : Space), (g x * u x) ^ 2) - ∑ q ∈ hydrogenShells n, (lev z n - lev z (q.2.2 + q.1)) * … ≤ (∫ (x : Space), gradSq (fun x => g x * u x) x) / 2 + ∫ (x : Space), -z / ‖x - R‖ * (g x * u x) ^ 2
 have i (k):Integrable fun x=>g x*pd (unit k) (pd (unit k) g) x*u x^2:=by
  have:=t1 k
  --> this : Tempered (pd (unit k) g)
  generalize pd (unit k) g=f at this
  --> f : Space → ℝ;  this : Tempered f  ⊢ Integrable (fun x => g x * pd (unit k) f x * u x ^ 2) volume
  fun_prop
 have e:∫x,gradSq (fun x=>g x*u x) x=(∫x,g x^2*gradSq u x)-∫x,g x*lap g x*u x^2:=by
  simp only [gradSq,lap,mul_sum,sum_mul]
  --> ⊢ ∫ (x : Space), ∑ k, pd (unit k) (fun x => g x * u x) x ^ 2 = (∫ (x : Space), ∑ i, g x ^ 2 * pd (unit i) u x ^ 2) - ∫ (x : Space), ∑ i, g x * pd (unit i) (pd (unit i) g) x * u x ^ 2
  rw [integral_finsetSum _ (fun k _=>i k),integral_finsetSum _ (by intros;fun_prop),integral_finsetSum _ (by intros;/-> i✝ : Fin 3;  a✝ : i✝ ∈ univ  ⊢ Integrable (fun x => g x ^ 2 * pd (unit i✝) u x ^ 2) volume -/ fun_prop)]
  --> ⊢ ∑ i, ∫ (a : Space), pd (unit i) (fun x => g x * u x) a ^ 2 = (∑ i, ∫ (a : Space), g a ^ 2 * pd (unit i) u a ^ 2) - ∑ i, ∫ (a : Space), g a * pd (unit i) (pd (unit i) g) a * u a ^ 2
  simp only [integral_pd_mul_sq s hu,sum_sub_distrib]
 have f:∫x,g x^2*(z/‖x-R‖+lev z n-3*a/2+a^2*‖x-R‖^2/2)*u x^2=∫x,(lev z n*(g x*u x)^2- -z/‖x-R‖*(g x*u x)^2+g x*lap g x*u x^2/2):=by
  congr 1;ext x;rw [l];/-> x : Space  ⊢ … = … + g x * ((4 * (a / 2) ^ 2 * ‖x - R‖ ^ 2 - 6 * (a / 2)) * g x) * u x ^ 2 / 2 -/ ring
 rw [f,integral_add (by fun_prop) (by simp only [l];fun_prop),integral_sub (by fun_prop) (by fun_prop),integral_const_mul,integral_div]
 --> ⊢ ((lev z n * ∫ (a : Space), (g a * u a) ^ 2) - ∫ (a : Space), -z / ‖a - R‖ * (g a * u a) ^ 2) + (∫ (a : Space), g a * lap g a * u a ^ 2) / 2 ≤ …
 simp only [mul_assoc] at H e ⊢
 --> e : … = … - ∫ (x : Space), g x * (lap g x * u x ^ 2)
 --> ⊢ … + (∫ (a : Space), g a * (lap g a * u a ^ 2)) / 2 ≤ … + ∑ x ∈ hydrogenShells n, (lev z n - lev z (x.2.2 + x.1)) * (∫ (x_1 : Space), hydrogenState z x (x_1 - R) * (g x_1 * u x_1)) ^ 2
 linarith
lemma pint {b:ℝ} (h:0<b) (c:Fin 5→ℝ):∫r in Set.Ioi 0,∑i,c i*(r^i.val*Real.exp (-(b*r)))=∑i,c i*((1/b)^(i.val+1)*i.val.factorial):=by
 have e (n:ℕ):∫r in Set.Ioi 0,r^n*Real.exp (-(b*r))=(1/b)^(n+1)*n.factorial:=by
  have:=Real.integral_rpow_mul_exp_neg_mul_Ioi (a:=n+1) (by positivity) h
  --> this : ∫ (t : ℝ) in Set.Ioi 0, t ^ (↑n + 1 - 1) * Real.exp (-(b * t)) = (1 / b) ^ (↑n + 1) * Real.Gamma (↑n + 1)
  rw [add_sub_cancel_right,Real.Gamma_nat_eq_factorial] at this
  --> this : ∫ (t : ℝ) in Set.Ioi 0, t ^ ↑n * Real.exp (-(b * t)) = (1 / b) ^ (↑n + 1) * ↑n.factorial
  exact_mod_cast this
 rw [integral_finsetSum]
 --> ⊢ ∑ i, ∫ (a : ℝ) in Set.Ioi 0, c i * (a ^ ↑i * Real.exp (-(b * a))) = …
 · simp only [integral_const_mul,e]
 --> ⊢ ∀ i ∈ univ, Integrable (fun r => c i * (r ^ ↑i * Real.exp (-(b * r)))) (volume.restrict (Set.Ioi 0))
 · intro i _;/-> i : Fin 5;  a✝ : i ∈ univ -/ exact (Integrable.of_integral_ne_zero (by rw [e];positivity)).const_mul _
lemma rmom {z b:ℝ} (hz:0<z) (hb:0≤b) {l j:ℕ} (h:j+l<2):
 ∫r in Set.Ioi 0,r^2*((Real.exp (-b*r)*radialHydrogen z l j r)*radialHydrogen z l j r)=mom z b l j:=by
 have e (r:ℝ):(Real.exp (-b*r)*radialHydrogen z l j r)*radialHydrogen z l j r=
  √z^2*√(j.factorial/(j+2*l+1).factorial)^2*((2*(z/(j+l+1)))^(l+1)/(j+l+1)*r^l*laguerre j (2*l+1) (2*(z/(j+l+1))*r))^2*Real.exp (-((2*z/(j+l+1)+b)*r)):=by
  rw [show -((2*z/(j+l+1)+b)*r)= -b*r+ -(z/(j+l+1))*r+ -(z/(j+l+1))*r by ring,Real.exp_add,Real.exp_add]
  --> ⊢ … = … * (Real.exp (-b * r) * Real.exp (-(z / (↑j + ↑l + 1)) * r) * Real.exp (-(z / (↑j + ↑l + 1)) * r))
  unfold radialHydrogen radialSturmian;ring
 rw [Real.sq_sqrt hz.le,Real.sq_sqrt (by positivity)] at e
 --> e : ∀ (r : ℝ), … = z * … * … * …
 simp only [e]
 --> ⊢ ∫ (r : ℝ) in Set.Ioi 0, r ^ 2 * (z * (↑j.factorial / ↑(j + 2 * l + 1).factorial) * ((2 * (z / (↑j + ↑l + 1))) ^ (l + 1) / (↑j + ↑l + 1) * r ^ l * laguerre j (2 * l + 1) (2 * (z / (↑j + ↑l + 1)) * r)) ^ 2 * Real.exp (-((2 * z / (↑j + ↑l + 1) + b) * r))) = mom z b l j
 have c:(l=0∧j=0)∨(l=0∧j=1)∨(l=1∧j=0):=by omega
 refine Eq.trans (congrArg _ (funext fun r=>?_)) ((pint (b:=2*z/(j+l+1)+b) (by positivity) (if l=1 then ![0,0,0,0,z^5/24] else if j=1 then ![0,0,z^3/2,-z^4/2,z^5/8] else ![0,0,4*z^3,0,0])).trans ?_)
 --> r : ℝ
 --> ⊢ … = ∑ i, (if l = 1 then ![0, 0, 0, 0, z ^ 5 / 24] else if j = 1 then ![0, 0, z ^ 3 / 2, -z ^ 4 / 2, z ^ 5 / 8] else ![0, 0, 4 * z ^ 3, 0, 0]) i * (r ^ ↑i * Real.exp (-((2 * z / (↑j + ↑l + 1) + b) * r)))
 all_goals rcases c with ⟨rfl,rfl⟩|⟨rfl,rfl⟩|⟨rfl,rfl⟩ <;> simp [Fin.sum_univ_five,laguerre,sum_range_succ,Nat.factorial,mom,one_add_one_eq_two] <;> field_simp <;> ring
 --> h : 1 + 0 < 2
 --> e : ∀ (r : ℝ), Real.exp (-b * r) * radialHydrogen z 0 1 r * radialHydrogen z 0 1 r = z * (↑(Nat.factorial 1) / ↑(1 + 2 * 0 + 1).factorial) * ((2 * (z / (↑1 + ↑0 + 1))) ^ (0 + 1) / (↑1 + ↑0 + 1) * r ^ 0 * laguerre 1 (2 * 0 + 1) (2 * (z / (↑1 + ↑0 + 1)) * r)) ^ 2 * Real.exp (-((2 * z / (↑1 + ↑0 + 1) + b) * r))
 --> ⊢ r ^ 2 * (∑ x ∈ range 2, r ^ x * ↑(Nat.choose 2 (1 + x)) * z ^ x * (↑x.factorial)⁻¹ * (-1) ^ x) ^ 2 * 8 = r ^ 2 * 32 - r ^ 3 * z * 32 + r ^ 4 * z ^ 2 * 8
 all_goals (erw [Finset.sum_range_succ,Finset.sum_range_succ];norm_num <;> ring)
lemma shl {q n} (h:q∈hydrogenShells n):q.2.2+q.1<n:=(mem_filter.1 h).2.2
lemma hmom {z b:ℝ} (hz:0<z) (hb:0≤b) {q n} (hq:q∈hydrogenShells n) (hn:n<3):
 Integrable (fun x=>Real.exp (-b*‖x‖)*hydrogenState z q x^2) ∧ ∫x,Real.exp (-b*‖x‖)*hydrogenState z q x^2=mom z b q.1 q.2.2:=by
 have t:=trial_hydrogenState hz hq
 --> t : Trial (hydrogenState z q)
 have i:Integrable (fun x=>Real.exp (-b*‖x‖)*hydrogenState z q x^2):=
  Integrable.bdd_mul (c:=1) (by fun_prop) (Continuous.aestronglyMeasurable (by fun_prop)) (.of_forall fun x=>by simp;/-> x : Space  ⊢ 0 ≤ b * ‖x‖ -/ positivity)
 refine ⟨i,?_⟩
 --> ⊢ ∫ (x : Space), Real.exp (-b * ‖x‖) * hydrogenState z q x ^ 2 = mom z b q.1 q.2.2
 have e (x):Real.exp (-b*‖x‖)*hydrogenState z q x^2=timesHarmonic (fun r=>Real.exp (-b*r)*radialHydrogen z q.1 q.2.2 r) q.1 q.2.1 x*timesHarmonic (radialHydrogen z q.1 q.2.2) q.1 q.2.1 x:=by
  simp only [Hydrogen.state_eq,timesHarmonic];/-> ⊢ Real.exp (-b * ‖x‖) * (radialHydrogen z q.1 q.2.2 ‖x‖ * solidHarmonic q.1 q.2.1 (‖x‖⁻¹ • x)) ^ 2 = Real.exp (-b * ‖x‖) * radialHydrogen z q.1 q.2.2 ‖x‖ * solidHarmonic q.1 q.2.1 (‖x‖⁻¹ • x) * (radialHydrogen z q.1 q.2.2 ‖x‖ * solidHarmonic q.1 q.2.1 (‖x‖⁻¹ • x)) -/ ring
 simp only [e] at i ⊢
 --> i : Integrable (fun x => timesHarmonic (fun r => Real.exp (-b * r) * radialHydrogen z q.1 q.2.2 r) q.1 q.2.1 x * timesHarmonic (radialHydrogen z q.1 q.2.2) q.1 q.2.1 x) volume
 --> ⊢ ∫ (x : Space), timesHarmonic (fun r => Real.exp (-b * r) * radialHydrogen z q.1 q.2.2 r) q.1 q.2.1 x * timesHarmonic (radialHydrogen z q.1 q.2.2) q.1 q.2.1 x = mom z b q.1 q.2.2
 rw [integral_timesHarmonic_mul_timesHarmonic (Hydrogen.valid hq) (Hydrogen.valid hq) i,if_pos ⟨rfl,rfl⟩]
 --> ⊢ ∫ (r : ℝ) in Set.Ioi 0, r ^ 2 * (… * radialHydrogen z q.1 q.2.2 r) = mom z b q.1 q.2.2
 exact rmom hz hb (by have:=shl hq;/-> this : q.2.2 + q.1 < n  ⊢ q.2.2 + q.1 < 2 -/ omega)
noncomputable def orb (s A j:ℕ) (q:ℕ×ℤ×ℕ) (x:Space):=hydrogenState (ez s A j) q (x-RR A)*gg (ea s A j/2) (RR A) x
lemma orbn (h:G.Facts) {s A j q} (hs:s<2) (hA:A<6) (hj:j<ne s A) (hq:q∈hydrogenShells (en s A j)):∫x,orb s A j q x^2≤tm s A j q.1 q.2.2:=by
 obtain ⟨a,z,c,n⟩:=h.1 s hs A hA j hj
 --> a : 0 ≤ ea s A j;  z : 0 < ez s A j;  c : 0 ≤ ec s A j;  n : en s A j < 3
 obtain ⟨b,m⟩:=h.2.1 s hs A hA j hj _ (shl hq)
 --> b : ∀ i < 8, 0 ≤ mb s A j (q.2.2 + q.1) i
 --> m : ∀ k < 30001, ga (ea s A j) (rr k) ≤ ∑ i ∈ range 8, if mb s A j (q.2.2 + q.1) i = 0 then md s A j (q.2.2 + q.1) i else lo k (md s A j (q.2.2 + q.1) i) (Real.exp (-mb s A j (q.2.2 + q.1) i * rr k)) (Real.exp (-mb s A j (q.2.2 + q.1) i * rr (k + 1)))
 have k (i) (hi:i∈range 8):=hmom z (b i (mem_range.1 hi)) hq n
 --> k : ∀ i ∈ range 8, Integrable (fun x => Real.exp (-mb s A j (q.2.2 + q.1) i * ‖x‖) * hydrogenState (ez s A j) q x ^ 2) volume ∧ ∫ (x : Space), Real.exp (-mb s A j (q.2.2 + q.1) i * ‖x‖) * hydrogenState (ez s A j) q x ^ 2 = mom (ez s A j) (mb s A j (q.2.2 + q.1) i) q.1 q.2.2
 have I (i) (hi:i∈range 8):=(k i hi).1.const_mul (md s A j (q.2.2+q.1) i)
 --> I : ∀ i ∈ range 8, Integrable (fun x => md s A j (q.2.2 + q.1) i * (Real.exp (-mb s A j (q.2.2 + q.1) i * ‖x‖) * hydrogenState (ez s A j) q x ^ 2)) volume
 rw [←integral_add_right_eq_self _ (RR A)]
 --> ⊢ ∫ (x : Space), orb s A j q (x + RR A) ^ 2 ∂volume ≤ tm s A j q.1 q.2.2
 refine (integral_mono_of_nonneg (.of_forall fun x=>sq_nonneg _) (integrable_finsetSum _ I) (.of_forall fun x=>?_)).trans ?_
 --> x : Space
 --> ⊢ orb s A j q (x + RR A) ^ 2 ≤ (fun a => ∑ i ∈ range 8, md s A j (q.2.2 + q.1) i * (Real.exp (-mb s A j (q.2.2 + q.1) i * ‖a‖) * hydrogenState (ez s A j) q a ^ 2)) x
 · simp only [orb,mul_pow,gsq,←mul_assoc,←sum_mul]
   --> ⊢ hydrogenState (ez s A j) q (x + RR A - RR A) ^ 2 * gg (ea s A j) (RR A) (x + RR A) ≤ (∑ i ∈ range 8, md s A j (q.2.2 + q.1) i * Real.exp (-mb s A j (q.2.2 + q.1) i * ‖x‖)) * hydrogenState (ez s A j) q x ^ 2
   simp only [gg,add_sub_cancel_right]
   --> ⊢ hydrogenState (ez s A j) q x ^ 2 * ga (ea s A j) ‖x‖ ≤ …
   rw [mul_comm];refine mul_le_mul_of_nonneg_right ?_ (sq_nonneg _)
   --> ⊢ ga (ea s A j) ‖x‖ ≤ ∑ i ∈ range 8, md s A j (q.2.2 + q.1) i * Real.exp (-mb s A j (q.2.2 + q.1) i * ‖x‖)
   refine (gam a (rr0 _) (binl (norm_nonneg x))).trans ((m _ (by unfold bin;omega)).trans (sum_le_sum fun i hi=>?_))
   --> i : ℕ;  hi : i ∈ range 8
   --> ⊢ (if mb s A j (q.2.2 + q.1) i = 0 then md s A j (q.2.2 + q.1) i else lo (bin ‖x‖) (md s A j (q.2.2 + q.1) i) (Real.exp (-mb s A j (q.2.2 + q.1) i * rr (bin ‖x‖))) (Real.exp (-mb s A j (q.2.2 + q.1) i * rr (bin ‖x‖ + 1)))) ≤ …
   split_ifs with b0
   --> b0 : mb s A j (q.2.2 + q.1) i = 0
   --> ⊢ md s A j (q.2.2 + q.1) i ≤ md s A j (q.2.2 + q.1) i * Real.exp (-mb s A j (q.2.2 + q.1) i * ‖x‖)
   · simp [b0]
   --> b0 : ¬mb s A j (q.2.2 + q.1) i = 0
   --> ⊢ lo (bin ‖x‖) (md s A j (q.2.2 + q.1) i) (Real.exp (-mb s A j (q.2.2 + q.1) i * rr (bin ‖x‖))) (Real.exp (-mb s A j (q.2.2 + q.1) i * rr (bin ‖x‖ + 1))) ≤ md s A j (q.2.2 + q.1) i * Real.exp (-mb s A j (q.2.2 + q.1) i * ‖x‖)
   exact lole (norm_nonneg x) _ (fun r=>Real.exp (-mb s A j (q.2.2+q.1) i*r)) (Real.exp_pos _).le fun x y _ v=>Real.exp_le_exp.2 (by nlinarith [b i (mem_range.1 hi)])
 --> ⊢ ∫ (a : Space), ∑ i ∈ range 8, md s A j (q.2.2 + q.1) i * (Real.exp (-mb s A j (q.2.2 + q.1) i * ‖a‖) * hydrogenState (ez s A j) q a ^ 2) ≤ tm s A j q.1 q.2.2
 · rw [integral_finsetSum _ I];/-> ⊢ ∑ i ∈ range 8, ∫ (a : Space), … ≤ tm s A j q.1 q.2.2 -/ exact sum_le_sum fun i hi=>by rw [integral_const_mul,(k i hi).2]
noncomputable def PT (s:ℕ) (x:Space):=∑A∈range 6,∑j∈range (ne s A),ec s A j*pot (ea s A j) (ez s A j) (en s A j) (RR A) x
lemma wle (h:G.Facts) {s} (hs:s<2) (x):∑A∈range 6,∑j∈range (ne s A),ec s A j*gg (ea s A j) (RR A) x≤1:=by
 obtain ⟨a,-,-,-,-,f,t,_⟩:=h
 --> a : ∀ s < 2, ∀ A < 6, ∀ j < ne s A, 0 ≤ ea s A j ∧ 0 < ez s A j ∧ 0 ≤ ec s A j ∧ en s A j < 3
 --> f : ∀ s < 2, fe s ≤ ∑ A ∈ range 6, M0 s 19 A 30000 ∧ -1 ≤ ∑ A ∈ range 6, M0 s 20 A 30000
 --> t : ∀ t < 4, job t = 0;  right✝ : True
 have t:=t (s+2) (by omega)
 --> t : job (s + 2) = 0
 rw [job,if_neg (by omega),if_pos (by omega),Nat.add_sub_cancel] at t
 --> t : tree 18 1 20 s (-1) 0 0 0 = 0
 obtain ⟨w,hw,g⟩:=allok t 0 (by omega) (f s hs).2 x
 --> w : ℕ;  hw : w < 1;  g : -1 ≤ ∑ A ∈ range 6, M0 s (20 + w) A (bin ‖x - RR A‖)
 obtain rfl:w=0:=by omega
 rw [←neg_le_neg_iff];simp only [←sum_neg_distrib,←neg_mul]
 --> ⊢ -1 ≤ ∑ x_1 ∈ range 6, ∑ x_2 ∈ range (ne s x_1), -ec s x_1 x_2 * gg (ea s x_1 x_2) (RR x_1) x
 refine g.trans (sum_le_sum fun A hA=>?_)
 --> A : ℕ;  hA : A ∈ range 6
 --> ⊢ M0 s (20 + 0) A (bin ‖x - RR A‖) ≤ ∑ x_1 ∈ range (ne s A), -ec s A x_1 * gg (ea s A x_1) (RR A) x
 rw [M0,if_neg (by omega)]
 --> ⊢ ∑ j ∈ range (ne s A), lo (bin ‖x - RR A‖) (-ec s A j) (ga (ea s A j) (rr (bin ‖x - RR A‖))) (ga (ea s A j) (rr (bin ‖x - RR A‖ + 1))) ≤ …
 exact sum_le_sum fun j hj=>loga (norm_nonneg _) (a s hs A (mem_range.1 hA) j (mem_range.1 hj)).1 _
lemma soe (v r):softCoulomb (1/√v) r=so v r:=softCoulomb_eq_boys _ _
lemma ste (w A j k):st w A j k=so (cw w+cv A j) (rr k):=by
 unfold st;split_ifs with h
 --> h : k = 0  ⊢ so (cw w + cv A j) (rr k) = so (cw w + cv A j) (rr k)
 · rfl
 --> h : ¬k = 0  ⊢ erf (1 / √(cw w + cv A j) * rr k) / rr k = so (cw w + cv A j) (rr k)
 · rw [←soe,softCoulomb_eq_erf];unfold rr;/-> ⊢ ↑k / 2500 ≠ 0 -/ positivity
lemma tl {r:ℝ} (p:0<r) (w A):(∑j∈range 9,min (cq A j*erf (1/√(cw w+cv A j)*rr (bin r))) (cq A j))/r≤∑j∈range 9,cq A j*so (cw w+cv A j) r:=by
 rw [div_le_iff₀ p]
 --> ⊢ ∑ j ∈ range 9, … ≤ (∑ j ∈ range 9, cq A j * so (cw w + cv A j) r) * r
 rw [sum_mul];refine sum_le_sum fun j _=>?_
 --> j : ℕ;  x✝ : j ∈ range 9
 --> ⊢ min (cq A j * erf (1 / √(cw w + cv A j) * rr (bin r))) (cq A j) ≤ cq A j * so (cw w + cv A j) r * r
 rw [←soe,mul_assoc]
 --> ⊢ … ≤ cq A j * (softCoulomb (1 / √(cw w + cv A j)) r * r)
 have m:0≤1/√(cw w+cv A j):=by positivity
 generalize 1/√(cw w+cv A j)=μ at m ⊢
 --> μ : ℝ;  m : 0 ≤ μ  ⊢ min (cq A j * erf (μ * rr (bin r))) (cq A j) ≤ cq A j * (softCoulomb μ r * r)
 rcases le_total 0 (cq A j) with c|c
 --> c : 0 ≤ cq A j
 · refine (min_le_left _ _).trans (mul_le_mul_of_nonneg_left ?_ c)
   --> ⊢ erf (μ * rr (bin r)) ≤ softCoulomb μ r * r
   have:=softCoulomb_mono 1 (mul_le_mul_of_nonneg_left (binl p.le) m)
   --> this : (fun x => softCoulomb x 1) (μ * rr (bin r)) ≤ (fun x => softCoulomb x 1) (μ * r)
   simpa [softCoulomb_eq_erf,p.ne'] using this
 --> c : cq A j ≤ 0
 · have:=(le_div_iff₀ p).1 (softCoulomb_le μ p)
   --> this : softCoulomb μ r * r ≤ 1
   exact (min_le_right _ _).trans (by nlinarith)
lemma ple (h:G.Facts) {s} (hs:s<2) (x) (hx:∀A,x≠RR A):∃w<20,fe s≤PT s x+VN x+(∑A∈range 6,∑j∈range 9,cq A j*so (cw w+cv A j) ‖x-RR A‖-1/√(2*Real.pi*cw w)):=by
 obtain ⟨a,-,-,-,z,f,t,_⟩:=h
 --> a : ∀ s < 2, ∀ A < 6, ∀ j < ne s A, 0 ≤ ea s A j ∧ 0 < ez s A j ∧ 0 ≤ ec s A j ∧ en s A j < 3
 --> z : ∀ s < 2, ∀ A < 6, 0 ≤ sing s A 0
 --> f : ∀ s < 2, fe s ≤ ∑ A ∈ range 6, M0 s 19 A 30000 ∧ -1 ≤ ∑ A ∈ range 6, M0 s 20 A 30000
 --> t : ∀ t < 4, job t = 0;  right✝ : True
 have t:=t s (by omega)
 --> t : job s = 0
 rw [job,if_pos hs] at t
 --> t : tree 18 20 0 s (fe s) 0 0 0 = 0
 obtain ⟨w,hw,g⟩:=allok t 19 (by omega) (f s hs).1 x
 --> w : ℕ;  hw : w < 20;  g : fe s ≤ ∑ A ∈ range 6, M0 s (0 + w) A (bin ‖x - RR A‖)
 refine ⟨w,hw,g.trans ?_⟩
 --> ⊢ ∑ A ∈ range 6, M0 s (0 + w) A (bin ‖x - RR A‖) ≤ …
 suffices k:∀A∈range 6,M0 s (0+w) A (bin ‖x-RR A‖)≤(∑j∈range (ne s A),ec s A j*pot (ea s A j) (ez s A j) (en s A j) (RR A) x)-ZZ A/‖x-RR A‖+∑j∈range 9,cq A j*so (cw w+cv A j) ‖x-RR A‖-1/√(2*Real.pi*cw w)/6 by
  --> k : ∀ A ∈ range 6, M0 s (0 + w) A (bin ‖x - RR A‖) ≤ ∑ j ∈ range (ne s A), ec s A j * pot (ea s A j) (ez s A j) (en s A j) (RR A) x - ZZ A / ‖x - RR A‖ + ∑ j ∈ range 9, cq A j * so (cw w + cv A j) ‖x - RR A‖ - 1 / √(2 * Real.pi * cw w) / 6
  refine (sum_le_sum k).trans (le_of_eq ?_)
  --> ⊢ ∑ i ∈ range 6, (∑ j ∈ range (ne s i), ec s i j * pot (ea s i j) (ez s i j) (en s i j) (RR i) x - ZZ i / ‖x - RR i‖ + ∑ j ∈ range 9, cq i j * so (cw w + cv i j) ‖x - RR i‖ - 1 / √(2 * Real.pi * cw w) / 6) = …
  simp only [sum_add_distrib,sum_sub_distrib,PT,VN,sum_const,card_range];ring
 intro A hA
 --> A : ℕ;  hA : A ∈ range 6
 rw [mem_range] at hA
 --> hA : A < 6
 have p:=norm_pos_iff.2 (sub_ne_zero.2 (hx A))
 --> p : 0 < ‖x - RR A‖
 simp only [pot,gg]
 --> ⊢ M0 s (0 + w) A (bin ‖x - RR A‖) ≤ ∑ j ∈ range (ne s A), ec s A j * (ga (ea s A j) ‖x - RR A‖ * (ez s A j / ‖x - RR A‖ + lev (ez s A j) (en s A j) - 3 * ea s A j / 2 + ea s A j ^ 2 * ‖x - RR A‖ ^ 2 / 2)) - ZZ A / ‖x - RR A‖ + … - 1 / √(2 * Real.pi * cw w) / 6
 generalize ‖x-RR A‖=r at p ⊢
 --> r : ℝ;  p : 0 < r
 --> ⊢ M0 s (0 + w) A (bin r) ≤ ∑ j ∈ range (ne s A), ec s A j * (ga (ea s A j) r * (ez s A j / r + lev (ez s A j) (en s A j) - 3 * ea s A j / 2 + ea s A j ^ 2 * r ^ 2 / 2)) - ZZ A / r + ∑ j ∈ range 9, cq A j * so (cw w + cv A j) r - 1 / √(2 * Real.pi * cw w) / 6
 rw [zero_add,M0,if_pos hw];simp only [ste]
 have a (j) (hj:j∈range (ne s A)):=a s hs A hA j (mem_range.1 hj)
 --> a : ∀ j ∈ range (ne s A), 0 ≤ ea s A j ∧ 0 < ez s A j ∧ 0 ≤ ec s A j ∧ en s A j < 3  ⊢ (long)
 have K:kin s A (bin r)+sing s A (bin r)/r≤(∑j∈range (ne s A),ec s A j*(ga (ea s A j) r*(ez s A j/r+lev (ez s A j) (en s A j)-3*ea s A j/2+ea s A j^2*r^2/2)))-ZZ A/r:=by
   rw [kin,sing,sub_div,←add_sub_assoc,sum_div,←sum_add_distrib]
   --> ⊢ ∑ x ∈ range (ne s A), (lo (bin r) (ec s A x * (lev (ez s A x) (en s A x) - 3 * ea s A x / 2 + ea s A x ^ 2 * rr (bin r) ^ 2 / 2)) (ga (ea s A x) (rr (bin r))) (ga (ea s A x) (rr (bin r + 1))) + lo (bin r) (ec s A x * ez s A x) (ga (ea s A x) (rr (bin r))) (ga (ea s A x) (rr (bin r + 1))) / r) - ZZ A / r ≤ …
   refine sub_le_sub_right (sum_le_sum fun j hj=>?_) _
   --> j : ℕ;  hj : j ∈ range (ne s A)
   --> ⊢ lo (bin r) (ec s A j * (lev (ez s A j) (en s A j) - 3 * ea s A j / 2 + ea s A j ^ 2 * rr (bin r) ^ 2 / 2)) (ga (ea s A j) (rr (bin r))) (ga (ea s A j) (rr (bin r + 1))) + lo (bin r) (ec s A j * ez s A j) (ga (ea s A j) (rr (bin r))) (ga (ea s A j) (rr (bin r + 1))) / r ≤ …
   obtain ⟨a,_,c,_⟩:=a j hj
   --> a : 0 ≤ ea s A j;  left✝ : 0 < ez s A j;  c : 0 ≤ ec s A j;  right✝ : en s A j < 3
   refine (add_le_add (loga p.le a _) (div_le_div_of_nonneg_right (loga p.le a _) p.le)).trans ?_
   --> ⊢ ec s A j * … * ga (ea s A j) r + ec s A j * ez s A j * ga (ea s A j) r / r ≤ …
   have:=mul_le_mul_of_nonneg_left (pow_le_pow_left₀ (rr0 _) (binl p.le) 2) (show 0≤ec s A j*ga (ea s A j) r*ea s A j^2 by unfold ga;/-> ⊢ 0 ≤ ec s A j * Real.exp (-ea s A j * r ^ 2) * ea s A j ^ 2 -/ positivity)
   --> this : ec s A j * ga (ea s A j) r * ea s A j ^ 2 * rr (bin r) ^ 2 ≤ ec s A j * ga (ea s A j) r * ea s A j ^ 2 * r ^ 2
   linear_combination this/2
 by_cases T:bin r=30000
 --> T : bin r = 30000  ⊢ (long)
 · rw [if_pos T]
   --> ⊢ kin s A (bin r) + lo (bin r) (sing s A (bin r) + ∑ j ∈ range 9, min (cq A j * erf (1 / √(cw w + cv A j) * rr (bin r))) (cq A j)) (1 / rr (bin r)) (1 / rr (bin r + 1)) - 1 / √(2 * Real.pi * cw w) / 6 ≤ …
   have:0<rr (bin r):=by rw [T,rr];/-> ⊢ 0 < ↑30000 / 2500 -/ positivity
   refine sub_le_sub_right ((add_le_add le_rfl (lole p.le _ (fun r=>1/r) (by positivity) fun x y u v=>one_div_le_one_div_of_le (by linarith) v)).trans ?_) _
   --> ⊢ kin s A (bin r) + … * (1 / r) ≤ …
   linear_combination K+tl p w A
 --> T : ¬bin r = 30000  ⊢ (long)
 rw [if_neg T]
 --> ⊢ (kin s A (bin r) + if bin r = 0 then sing s A (bin r) / rr 1 else lo (bin r) (sing s A (bin r)) (1 / rr (bin r)) (1 / rr (bin r + 1))) + ∑ x ∈ range 9, lo (bin r) (cq A x) (so (cw w + cv A x) (rr (bin r))) (so (cw w + cv A x) (rr (bin r + 1))) - 1 / √(2 * Real.pi * cw w) / 6 ≤ …
 refine sub_le_sub_right (add_le_add ?_ (sum_le_sum fun j _=>lole p.le _ (so _) ?_ ?_)) _
 --> ⊢ (kin s A (bin r) + if bin r = 0 then sing s A (bin r) / rr 1 else lo (bin r) (sing s A (bin r)) (1 / rr (bin r)) (1 / rr (bin r + 1))) ≤ ∑ j ∈ range (ne s A), ec s A j * (ga (ea s A j) r * (ez s A j / r + lev (ez s A j) (en s A j) - 3 * ea s A j / 2 + ea s A j ^ 2 * r ^ 2 / 2)) - ZZ A / r
 · trans kin s A (bin r)+sing s A (bin r)/r
   --> ⊢ … ≤ kin s A (bin r) + sing s A (bin r) / r
   · refine add_le_add le_rfl ?_
     --> ⊢ (if bin r = 0 then sing s A (bin r) / rr 1 else …) ≤ sing s A (bin r) / r
     split_ifs with k
     --> k : bin r = 0  ⊢ sing s A (bin r) / rr 1 ≤ sing s A (bin r) / r
     · have u:=binu (r:=r) (by omega)
       --> u : r ≤ rr (bin r + 1)
       rw [k] at u ⊢;/-> u : r ≤ rr (0 + 1)  ⊢ sing s A 0 / rr 1 ≤ sing s A 0 / r -/ exact div_le_div_of_nonneg_left (z s hs A hA) p u
     --> k : ¬bin r = 0
     --> ⊢ lo (bin r) (sing s A (bin r)) (1 / rr (bin r)) (1 / rr (bin r + 1)) ≤ sing s A (bin r) / r
     · rw [div_eq_mul_one_div _ r]
       --> ⊢ lo (bin r) (sing s A (bin r)) (1 / rr (bin r)) (1 / rr (bin r + 1)) ≤ sing s A (bin r) * (1 / r)
       have:0<rr (bin r):=by unfold rr;/-> ⊢ 0 < ↑(bin r) / 2500 -/ positivity
       exact lole p.le _ (fun r=>1/r) (by positivity) fun x y u v=>one_div_le_one_div_of_le (by linarith) v
   --> ⊢ kin s A (bin r) + sing s A (bin r) / r ≤ …
   exact K
 --> j : ℕ;  x✝ : j ∈ range 9  ⊢ 0 ≤ so (cw w + cv A j) r
 · rw [←soe];/-> ⊢ 0 ≤ softCoulomb (1 / √(cw w + cv A j)) r -/ exact softCoulomb_nonneg (by positivity) _
 --> j : ℕ;  x✝ : j ∈ range 9
 --> ⊢ ∀ (x y : ℝ), rr (bin r) ≤ x → x ≤ y → so (cw w + cv A j) y ≤ so (cw w + cv A j) x
 · intro x y u v
   --> hx : ∀ (A : ℕ), x✝¹ ≠ RR A;  g : fe s ≤ ∑ A ∈ range 6, M0 s (0 + w) A (bin ‖x✝¹ - RR A‖);  x y : ℝ
   --> u : rr (bin r) ≤ x;  v : x ≤ y
   have:=(rr0 _).trans u
   --> this : 0 ≤ x
   simp only [←soe,softCoulomb]
   --> ⊢ 2 / √Real.pi * ∫ (t : ℝ) in 0..1 / √(cw w + cv A j), Real.exp (-t ^ 2 * y ^ 2) ≤ 2 / √Real.pi * ∫ (t : ℝ) in 0..1 / √(cw w + cv A j), Real.exp (-t ^ 2 * x ^ 2)
   refine mul_le_mul_of_nonneg_left (intervalIntegral.integral_mono (by positivity) (Continuous.intervalIntegrable (by fun_prop) _ _) (Continuous.intervalIntegrable (by fun_prop) _ _) fun t=>?_) (by positivity)
   --> t : ℝ  ⊢ Real.exp (-t ^ 2 * y ^ 2) ≤ Real.exp (-t ^ 2 * x ^ 2)
   simp only [neg_mul];/-> ⊢ Real.exp (-(t ^ 2 * y ^ 2)) ≤ Real.exp (-(t ^ 2 * x ^ 2)) -/ gcongr
end

-- Module L
section
open QM Numerics Finset
lemma wsum {t:Finset ℕ} {f:ℕ→Space→ℝ} (h:∀i∈t,Weight (f i)):Weight fun x=>∑i∈t,f i x:=by
 induction t using Finset.induction_on with
 --> h : ∀ i ∈ ∅, Weight (f i)  ⊢ Weight fun x => ∑ i ∈ ∅, f i x
 | empty=>simp;/-> ⊢ Weight fun x => 0 -/ fun_prop
 | insert a t n ih=>
  --> a : ℕ;  n : a ∉ t;  ih : (∀ i ∈ t, Weight (f i)) → Weight fun x => ∑ i ∈ t, f i x
  --> h : ∀ i ∈ insert a t, Weight (f i)  ⊢ Weight fun x => ∑ i ∈ insert a t, f i x
  simp only [sum_insert n]
  --> ⊢ Weight fun x => f a x + ∑ i ∈ t, f i x
  exact Weight.add (h a (by simp)) (ih fun i hi=>h i (by simp [hi]))
lemma wPT (h:G.Facts) {s} (hs:s<2):Weight (PT s):=wsum fun A a=>wsum fun j b=>by
 --> ⊢ Weight fun x => ec s A j * pot (ea s A j) (ez s A j) (en s A j) (RR A) x
 have:=wpot (h.1 s hs A (mem_range.1 a) j (mem_range.1 b)).1 (ez s A j) (en s A j) (RR A)
 --> this : Weight (pot (ea s A j) (ez s A j) (en s A j) (RR A))
 fun_prop
lemma spinb (h:G.Facts) {s} (hs:s<2) {ψ:Config 20→ℝ} (t:Test ψ) (p:Pauli 17 ψ):
 (spinCount 20 17 s*fe s-trc s)*∫x,ψ x^2≤∑i with spin 17 i=s,((∫x,gradSqOf i ψ x)/2+∫x,(fe (spin 17 i)-PT (spin 17 i) (x i))*ψ x^2):=by
 let I:=(range 6).sigma fun A=>range (ne s A)
 have a (i) (hi:i∈I):=h.1 s hs i.1 (mem_range.1 (mem_sigma.1 hi).1) i.2 (mem_range.1 (mem_sigma.1 hi).2)
 --> a : ∀ i ∈ I, 0 ≤ ea s i.fst i.snd ∧ 0 < ez s i.fst i.snd ∧ 0 ≤ ec s i.fst i.snd ∧ en s i.fst i.snd < 3
 have W:=wPT h hs
 --> W : Weight (PT s)
 let T:=I.sigma fun i=>hydrogenShells (en s i.1 i.2)
 let w:(Σ _:(Σ _:ℕ,ℕ),ℕ×ℤ×ℕ)→ℝ:=fun k=>ec s k.1.1 k.1.2*(lev (ez s k.1.1 k.1.2) (en s k.1.1 k.1.2)-lev (ez s k.1.1 k.1.2) (k.2.2.2+k.2.1))
 have w0:∀k∈T,0≤w k:=by
  intro k hk
  --> k : (_ : (_ : ℕ) × ℕ) × ℕ × ℤ × ℕ;  hk : k ∈ T
  obtain ⟨i,q⟩:=mem_sigma.1 hk
  --> i : k.fst ∈ I;  q : k.snd ∈ hydrogenShells (en s k.fst.fst k.fst.snd)
  obtain ⟨_,z,c,_⟩:=a _ i
  --> left✝ : 0 ≤ ea s k.fst.fst k.fst.snd;  z : 0 < ez s k.fst.fst k.fst.snd
  --> c : 0 ≤ ec s k.fst.fst k.fst.snd;  right✝ : en s k.fst.fst k.fst.snd < 3
  have:=(shl q).le
  --> this : k.snd.2.2 + k.snd.1 ≤ en s k.fst.fst k.fst.snd
  refine mul_nonneg c (sub_nonneg.2 ?_)
  --> ⊢ lev (ez s k.fst.fst k.fst.snd) (k.snd.2.2 + k.snd.1) ≤ lev (ez s k.fst.fst k.fst.snd) (en s k.fst.fst k.fst.snd)
  unfold lev;/-> ⊢ -(ez s k.fst.fst k.fst.snd / (↑(k.snd.2.2 + k.snd.1) + 1)) ^ 2 / 2 ≤ -(ez s k.fst.fst k.fst.snd / (↑(en s k.fst.fst k.fst.snd) + 1)) ^ 2 / 2 -/ gcongr
 have F:=filling_squares (t:=T) (w:=w) (f:=fun k=>orb s k.1.1 k.1.2 k.2) (v:=fun x=>fe s-PT s x) (e:=fe s) s (by omega) p t (by fun_prop) (by
  --> ⊢ ∀ a ∈ T, Rapid (orb s a.fst.fst a.fst.snd a.snd)
  intro k hk
  --> k : (_ : (_ : ℕ) × ℕ) × ℕ × ℤ × ℕ;  hk : k ∈ T  ⊢ Rapid (orb s k.fst.fst k.fst.snd k.snd)
  obtain ⟨i,q⟩:=mem_sigma.1 hk
  --> i : k.fst ∈ I;  q : k.snd ∈ hydrogenShells (en s k.fst.fst k.fst.snd)
  obtain ⟨b,z,_⟩:=a _ i
  --> b : 0 ≤ ea s k.fst.fst k.fst.snd;  z : 0 < ez s k.fst.fst k.fst.snd
  --> right✝ : 0 ≤ ec s k.fst.fst k.fst.snd ∧ en s k.fst.fst k.fst.snd < 3
  have:=trial_hydrogenState z q
  --> this : Trial (hydrogenState (ez s k.fst.fst k.fst.snd) k.snd)
  have:Tempered (gg (ea s k.1.1 k.1.2/2) (RR k.1.1)):=gte (by positivity) _
  unfold orb;fun_prop) w0 (by
  --> ⊢ ∀ (u : Space → ℝ), Test u → fe s * ∫ (y : Space), u y ^ 2 ≤ form₁ (fun x => fe s - PT s x) u u + ∑ a ∈ T, w a * (∫ (y : Space), orb s a.fst.fst a.fst.snd a.snd y * u y) ^ 2
  intro u hu
  --> u : Space → ℝ;  hu : Test u
  have S:=sum_le_sum fun i hi=>mul_le_mul_of_nonneg_left (loc (a i hi).1 (a i hi).2.1 (en s i.1 i.2) (RR i.1) hu) (a i hi).2.2.1
  have e:∫x,PT s x*u x^2=∑i∈I,ec s i.1 i.2*∫x,pot (ea s i.1 i.2) (ez s i.1 i.2) (en s i.1 i.2) (RR i.1) x*u x^2:=by
   simp only [←integral_const_mul]
   --> ⊢ ∫ (x : Space), PT s x * u x ^ 2 = ∑ x ∈ I, ∫ (a : Space), ec s x.fst x.snd * (pot (ea s x.fst x.snd) (ez s x.fst x.snd) (en s x.fst x.snd) (RR x.fst) a * u a ^ 2)
   rw [←integral_finsetSum]
   --> ⊢ ∫ (x : Space), PT s x * u x ^ 2 = ∫ (a : Space), ∑ i ∈ I, ec s i.fst i.snd * (pot (ea s i.fst i.snd) (ez s i.fst i.snd) (en s i.fst i.snd) (RR i.fst) a * u a ^ 2)
   · simp only [I,sum_sigma,PT,sum_mul,mul_assoc]
   --> ⊢ ∀ i ∈ I, Integrable (fun a => ec s i.fst i.snd * (pot (ea s i.fst i.snd) (ez s i.fst i.snd) (en s i.fst i.snd) (RR i.fst) a * u a ^ 2)) volume
   · intro i hi;have:=wpot (a i hi).1 (ez s i.1 i.2) (en s i.1 i.2) (RR i.1);/-> i : (_ : ℕ) × ℕ;  hi : i ∈ I;  this : Weight (pot (ea s i.fst i.snd) (ez s i.fst i.snd) (en s i.fst i.snd) (RR i.fst)) -/ fun_prop
  have J (i) (hi:i∈I):Integrable fun x=>ec s i.1 i.2*(gg (ea s i.1 i.2) (RR i.1) x*gradSq u x):=by
   have:Tempered (gg (ea s i.1 i.2) (RR i.1)):=gte (a i hi).1 _
   fun_prop
  have k:∑i∈I,ec s i.1 i.2*∫x,gg (ea s i.1 i.2) (RR i.1) x*gradSq u x≤∫x,gradSq u x:=by
   simp only [←integral_const_mul]
   --> ⊢ ∑ x ∈ I, ∫ (a : Space), ec s x.fst x.snd * (gg (ea s x.fst x.snd) (RR x.fst) a * gradSq u a) ≤ ∫ (x : Space), gradSq u x
   rw [←integral_finsetSum _ J]
   --> ⊢ ∫ (a : Space), ∑ i ∈ I, ec s i.fst i.snd * (gg (ea s i.fst i.snd) (RR i.fst) a * gradSq u a) ≤ ∫ (x : Space), gradSq u x
   refine integral_mono (integrable_finsetSum _ J) (by fun_prop) fun x=>?_
   --> x : Space
   --> ⊢ ∑ i ∈ I, ec s i.fst i.snd * (gg (ea s i.fst i.snd) (RR i.fst) x * gradSq u x) ≤ gradSq u x
   simp only [I,sum_sigma,←mul_assoc,←sum_mul]
   --> ⊢ (∑ x_1 ∈ range 6, ∑ x_2 ∈ range (ne s x_1), ec s x_1 x_2 * gg (ea s x_1 x_2) (RR x_1) x) * gradSq u x ≤ gradSq u x
   exact mul_le_of_le_one_left (by unfold gradSq;positivity) (wle h hs x)
  rw [form₁_self (by fun_prop) hu.trial]
  --> ⊢ fe s * ∫ (y : Space), u y ^ 2 ≤ ((∫ (x : Space), gradSq u x) / 2 + ∫ (x : Space), (fe s - PT s x) * u x ^ 2) + …
  simp only [sub_mul (fe s)]
  --> ⊢ fe s * ∫ (y : Space), u y ^ 2 ≤ ((∫ (x : Space), gradSq u x) / 2 + ∫ (x : Space), fe s * u x ^ 2 - PT s x * u x ^ 2) + …
  rw [integral_sub (by fun_prop) (by fun_prop),integral_const_mul,e,sum_sigma I]
  --> ⊢ fe s * ∫ (y : Space), u y ^ 2 ≤ (∫ (x : Space), gradSq u x) / 2 + ((fe s * ∫ (a : Space), u a ^ 2) - ∑ i ∈ I, ec s i.fst i.snd * ∫ (x : Space), pot (ea s i.fst i.snd) (ez s i.fst i.snd) (en s i.fst i.snd) (RR i.fst) x * u x ^ 2) + ∑ a ∈ I, ∑ s_1 ∈ hydrogenShells (en s a.fst a.snd), w ⟨a, s_1⟩ * (∫ (y : Space), orb s ⟨a, s_1⟩.fst.fst ⟨a, s_1⟩.fst.snd ⟨a, s_1⟩.snd y * u y) ^ 2
  simp only [mul_add,sum_add_distrib,←mul_div_assoc,←sum_div,mul_sum,mul_assoc] at S
  simp only [w,orb,mul_assoc]
  --> ⊢ fe s * ∫ (y : Space), u y ^ 2 ≤ (∫ (x : Space), gradSq u x) / 2 + ((fe s * ∫ (y : Space), u y ^ 2) - …) + ∑ x ∈ I, ∑ x_1 ∈ hydrogenShells (en s x.fst x.snd), ec s x.fst x.snd * ((lev (ez s x.fst x.snd) (en s x.fst x.snd) - lev (ez s x.fst x.snd) (x_1.2.2 + x_1.1)) * (∫ (y : Space), hydrogenState (ez s x.fst x.snd) x_1 (y - RR x.fst) * (gg (ea s x.fst x.snd / 2) (RR x.fst) y * u y)) ^ 2)
  linarith)
 --> F : (↑(spinCount 20 17 s) * fe s - ∑ a ∈ T, w a * ∫ (y : Space), orb s a.fst.fst a.fst.snd a.snd y ^ 2) * ∫ (x : Config 20), ψ x ^ 2 ≤ ∑ i with spin 17 i = s, ((∫ (x : Config 20), gradSqOf i ψ x) / 2 + ∫ (x : Config 20), (fe s - PT s (x i)) * ψ x ^ 2)
 refine le_trans (mul_le_mul_of_nonneg_right (sub_le_sub_left ?_ _) (by positivity)) (F.trans (sum_le_sum fun i hi=>by rw [(mem_filter.1 hi).2]))
 --> ⊢ ∑ a ∈ T, w a * ∫ (y : Space), orb s a.fst.fst a.fst.snd a.snd y ^ 2 ≤ trc s
 trans ∑k∈T,w k*tm s k.1.1 k.1.2 k.2.1 k.2.2.2
 --> ⊢ … ≤ ∑ k ∈ T, w k * tm s k.fst.fst k.fst.snd k.snd.1 k.snd.2.2
 · refine sum_le_sum fun k hk=>mul_le_mul_of_nonneg_left ?_ (w0 k hk)
   --> k : (_ : (_ : ℕ) × ℕ) × ℕ × ℤ × ℕ;  hk : k ∈ T
   --> ⊢ ∫ (y : Space), orb s k.fst.fst k.fst.snd k.snd y ^ 2 ≤ tm s k.fst.fst k.fst.snd k.snd.1 k.snd.2.2
   simp only [T,I,mem_sigma,mem_range] at hk
   --> hk : (k.fst.fst < 6 ∧ k.fst.snd < ne s k.fst.fst) ∧ k.snd ∈ hydrogenShells (en s k.fst.fst k.fst.snd)
   exact orbn h hs hk.1.1 hk.1.2 hk.2
 --> ⊢ ∑ k ∈ T, w k * tm s k.fst.fst k.fst.snd k.snd.1 k.snd.2.2 ≤ trc s
 · simp only [T,I,w,sum_sigma,sum_hydrogenShells,trc,le_refl]
lemma lower (h:G.Facts):EL≤quantity:=by
 have R:=regular_molecule 20 17 nuclei
 --> R : Regular (molecule 20 17 nuclei)
 refine R.le_groundEnergy_iff.2 fun ψ t p=>?_
 --> ψ : (Fin 20 → Space) → ℝ;  t : Test ψ;  p : (molecule 20 17 nuclei).Allowed ψ
 --> ⊢ EL * ∫ (x : Fin 20 → Space), ψ x ^ 2 ≤ (molecule 20 17 nuclei).energy ψ
 have S:=add_spins (spinb h (s:=0) (by omega) t p) (spinb h (s:=1) (by omega) t p)
 --> S : ((↑(spinCount 20 17 0) * fe 0 - trc 0) * ∫ (x : Config 20), ψ x ^ 2) + (↑(spinCount 20 17 1) * fe 1 - trc 1) * ∫ (x : Config 20), ψ x ^ 2 ≤ ∑ i, ((∫ (x : Config 20), gradSqOf i ψ x) / 2 + ∫ (x : Config 20), (fe (spin 17 i) - PT (spin 17 i) (x i)) * ψ x ^ 2)
 have s2:∀i:Fin 20,spin 17 i<2:=by decide
 have W:=R.weight
 --> W : Weight (molecule 20 17 nuclei).potential
 have J (i:Fin 20) (_:i∈univ):Integrable fun x:Config 20=>(fe (spin 17 i)-PT (spin 17 i) (x i))*ψ x^2:=by
  have:=wPT h (s2 i);/-> this : Weight (PT (spin 17 i)) -/ fun_prop
 have K:Integrable fun x=>(NR-EJ/2)*ψ x^2:=by fun_prop
 have V:∫x,(∑i,(fe (spin 17 i)-PT (spin 17 i) (x i))*ψ x^2+(NR-EJ/2)*ψ x^2)≤∫x,(molecule 20 17 nuclei).potential x*ψ x^2:=by
  refine integral_mono_ae ((integrable_finsetSum _ J).add K) (by fun_prop) ?_
  --> ⊢ (fun x => …) ≤ᵐ[volume] fun x => …
  have n:∀ᵐy:Space,∀A,y≠RR A:=ae_all_iff.2 fun A=>volume.ae_ne _
  filter_upwards [ae_distinct (N:=20),ae_all_iff.2 fun i:Fin 20=>ae_particle n i] with x d n
  --> x : Fin 20 → Space;  d : ∀ (i j : Fin 20), i ≠ j → x i ≠ x j;  n : ∀ (i : Fin 20) (A : ℕ), x i ≠ RR A
  --> ⊢ ∑ i, (fe (spin 17 i) - PT (spin 17 i) (x i)) * ψ x ^ 2 + (NR - EJ / 2) * ψ x ^ 2 ≤ (molecule 20 17 nuclei).potential x * ψ x ^ 2
  rw [←sum_mul,←add_mul];refine mul_le_mul_of_nonneg_right ?_ (sq_nonneg _)
  --> ⊢ ∑ i, (fe (spin 17 i) - PT (spin 17 i) (x i)) + (NR - EJ / 2) ≤ (molecule 20 17 nuclei).potential x
  choose w hw g using fun i=>ple h (s2 i) (x i) (n i)
  --> w : Fin 20 → ℕ;  hw : ∀ (i : Fin 20), w i < 20
  --> g : ∀ (i : Fin 20), fe (spin 17 i) ≤ PT (spin 17 i) (x i) + VN (x i) + (∑ A ∈ range 6, ∑ j ∈ range 9, cq A j * so (cw (w i) + cv A j) ‖x i - RR A‖ - 1 / √(2 * Real.pi * cw (w i)))
  have O:=onsager_clouds x (w:=fun i=>cw (w i)) (fun i=>h.2.2.2.1 _ (hw i)) (range 6×ˢrange 9) (fun a=>cq a.1 a.2) (fun a=>RR a.1) (v:=fun a=>cv a.1 a.2) (fun a m=>h.2.2.1 _ (mem_range.1 (mem_product.1 m).1) _ (mem_range.1 (mem_product.1 m).2))
  --> O : ∑ i, (∑ a ∈ range 6 ×ˢ range 9, cq a.1 a.2 * softCoulomb (1 / √(cw (w i) + cv a.1 a.2)) ‖x i - RR a.1‖ - 1 / √(2 * Real.pi * cw (w i))) - (∑ a ∈ range 6 ×ˢ range 9, ∑ b ∈ range 6 ×ˢ range 9, cq a.1 a.2 * softCoulomb (1 / √(cv a.1 a.2 + cv b.1 b.2)) ‖RR a.1 - RR b.1‖ * cq b.1 b.2) / 2 ≤ ∑ i, ∑ j < i, softCoulomb (1 / √(cw (w i) + cw (w j))) ‖x i - x j‖
  replace O:=O.trans (sum_le_sum fun i _=>sum_le_sum fun j hj=>softCoulomb_le _ (norm_pos_iff.2 (sub_ne_zero.2 (d i j (mem_Iio.1 hj).ne'))))
  --> O : … ≤ ∑ i, ∑ i_1 < i, 1 / ‖x i - x i_1‖
  have e (A D:ℕ):(if A=D then 0 else dst D (XX A 0) (XX A 1) (XX A 2))=‖RR A-RR D‖:=by
   split_ifs with k
   --> k : A = D  ⊢ 0 = ‖RR A - RR D‖
   · simp [k]
   --> k : ¬A = D  ⊢ dst D (XX A 0) (XX A 1) (XX A 2) = ‖RR A - RR D‖
   · exact dste _ _ _ _
  have g:=sum_le_sum fun i (_:i∈univ)=>g i
  --> g : ∑ i, fe (spin 17 i) ≤ ∑ i, (PT (spin 17 i) (x i) + VN (x i) + …)
  simp only [sum_product,soe,sum_add_distrib,sum_sub_distrib,←vn,sum_neg_distrib] at O g
  --> O : ∑ x_1, ∑ x_2 ∈ range 6, ∑ x_3 ∈ range 9, cq x_2 x_3 * so (cw (w x_1) + cv x_2 x_3) ‖x x_1 - RR x_2‖ - ∑ x, 1 / √(2 * Real.pi * cw (w x)) - (∑ x ∈ range 6, ∑ x_1 ∈ range 9, ∑ x_2 ∈ range 6, ∑ x_3 ∈ range 9, cq x x_1 * so (cv x x_1 + cv x_2 x_3) ‖RR x - RR x_2‖ * cq x_2 x_3) / 2 ≤ ∑ i, ∑ i_1 < i, 1 / ‖x i - x i_1‖
  --> g : ∑ i, fe (spin 17 i) ≤ ∑ x_1, PT (spin 17 x_1) (x x_1) + -∑ x_1, (List.map (fun n => n.1 / ‖x x_1 - n.2‖) nuclei).sum + (∑ x_1, ∑ A ∈ range 6, ∑ j ∈ range 9, cq A j * so (cw (w x_1) + cv A j) ‖x x_1 - RR A‖ - ∑ x, 1 / √(2 * Real.pi * cw (w x)))
  simp only [molecule,coulomb,nr,EJ,e,sum_sub_distrib]
  --> ⊢ ∑ x, fe (spin 17 x) - ∑ x_1, PT (spin 17 x_1) (x x_1) + (NR - (∑ x ∈ range 6, ∑ x_1 ∈ range 9, ∑ x_2 ∈ range 6, ∑ x_3 ∈ range 9, cq x x_1 * so (cv x x_1 + cv x_2 x_3) ‖RR x - RR x_2‖ * cq x_2 x_3) / 2) ≤ ∑ x_1, ∑ j < x_1, 1 / ‖x x_1 - x j‖ - ∑ x_1, (List.map (fun n => n.1 / ‖x x_1 - n.2‖) nuclei).sum + NR
  linarith
 rw [integral_add (integrable_finsetSum _ J) K,integral_finsetSum _ J,integral_const_mul] at V
 --> V : (∑ i, ∫ (a : Config 20), (fe (spin 17 i) - PT (spin 17 i) (a i)) * ψ a ^ 2) + (NR - EJ / 2) * ∫ (a : Config 20), ψ a ^ 2 ≤ …
 rw [energy_eq W t.trial]
 --> ⊢ … ≤ ∑ i, (∫ (x : Config 20), gradSqOf i ψ x) / (2 * (molecule 20 17 nuclei).mass i) + ∫ (x : Fin 20 → Space), (molecule 20 17 nuclei).potential x * ψ x ^ 2
 simp only [show ∀i,(molecule 20 17 nuclei).mass i=1 from fun _=>rfl,mul_one,EL]
 --> ⊢ (17 * fe 0 - trc 0 + 3 * fe 1 - trc 1 + NR - EJ / 2) * ∫ (x : Fin 20 → Space), ψ x ^ 2 ≤ ∑ x, (∫ (x_1 : Config 20), gradSqOf x ψ x_1) / 2 + …
 rw [sum_add_distrib,show spinCount 20 17 0=17 from rfl,show spinCount 20 17 1=3 from rfl] at S
 --> S : ((↑17 * fe 0 - trc 0) * ∫ (x : Config 20), ψ x ^ 2) + (↑3 * fe 1 - trc 1) * ∫ (x : Config 20), ψ x ^ 2 ≤ ∑ x, (∫ (x_1 : Config 20), gradSqOf x ψ x_1) / 2 + ∑ x, ∫ (x_1 : Config 20), (fe (spin 17 x) - PT (spin 17 x) (x_1 x)) * ψ x_1 ^ 2
 push_cast at S
 --> S : ((17 * fe 0 - trc 0) * ∫ (x : Config 20), ψ x ^ 2) + (3 * fe 1 - trc 1) * ∫ (x : Config 20), ψ x ^ 2 ≤ …
 linarith
end

-- Module U
def U.Facts : Prop :=
  (∀ «p» : ℕ, «p» < (68 : ℕ) → ((0 : ℝ) < (Numerics.«ba» «p»))) ∧
  (∀ «s» : ℕ, «s» < (2 : ℕ) → (∀ «i» : ℕ, «i» < (17 : ℕ) → ((0 : ℝ) < (Numerics.«WW» «s» «i» «i»)))) ∧
  True
section
open QM Numerics Finset
noncomputable def bas (p:ℕ) := gto (ba p) (RR (bA p)) (fun k=>bl p k)
lemma upper (h:U.Facts): quantity≤EU := by
 obtain ⟨ha,hw,_⟩:=h
 --> ha : ∀ p < 68, 0 < ba p;  hw : ∀ s < 2, ∀ i < 17, 0 < WW s i i;  right✝ : True
 have hb:∀p<68,Trial (bas p):=fun p hp=>by have:=ha p hp;unfold bas;/-> p : ℕ;  hp : p < 68;  this : 0 < ba p  ⊢ Trial (gto (ba p) (RR (bA p)) fun k => bl p ↑k) -/ fun_prop (disch:=assumption)
 have ab {p q} (hp:p∈range 68) (hq:q∈range 68):=add_pos (ha p (mem_range.1 hp)) (ha q (mem_range.1 hq))
 --> ab : ∀ {p q : ℕ}, p ∈ range 68 → q ∈ range 68 → 0 < ba p + ba q
 have o (s n:ℕ) (hs:s<2) (hn:n≤17):Orbitals n (combine 68 bas (UU s)):=by
  refine orbitals_of_gramSchmidt hb SS (CC s) (WW s) ?_ ?_ ?_ (fun i hi=>hw s hs i (by omega))
  --> ⊢ ∀ p < 68, ∀ q < 68, ∫ (y : Space), bas p y * bas q y = SS p q
  · intro p hp q hq
    --> p : ℕ;  hp : p < 68;  q : ℕ;  hq : q < 68
    rw [bas,bas,gto_overlap (add_pos (ha p hp) (ha q hq)),Fin.prod_univ_three];/-> ⊢ qm_overlap (ba p) ((RR (bA p)).ofLp 0) (bl p ↑0) (ba q) ((RR (bA q)).ofLp 0) (bl q ↑0) * qm_overlap (ba p) ((RR (bA p)).ofLp 1) (bl p ↑1) (ba q) ((RR (bA q)).ofLp 1) (bl q ↑1) * qm_overlap (ba p) ((RR (bA p)).ofLp 2) (bl p ↑2) (ba q) ((RR (bA q)).ofLp 2) (bl q ↑2) = SS p q -/ rfl
  --> ⊢ ∀ j < n, ∀ i ≤ j, WW s i j = ∑ p ∈ range 68, CC s j p * ∑ q ∈ range 68, SS p q * CC s i q - ∑ k ∈ range i, WW s k j * WW s k i / WW s k k
  · intro j _ i _;/-> j : ℕ;  a✝¹ : j < n;  i : ℕ;  a✝ : i ≤ j -/ rw [WW] <;> simp only [Finset.sum_range]
  --> ⊢ ∀ (i p : ℕ), UU s i p = (CC s i p - ∑ k ∈ range i, WW s k i / √(WW s k k) * UU s k p) / √(WW s i i)
  · intro i p;/-> i p : ℕ -/ rw [UU] <;> simp only [Finset.sum_range]
 have a:=o 0 17 (by omega) le_rfl
 --> a : Orbitals 17 (combine 68 bas (UU 0))
 have b:=o 1 3 (by omega) (by omega)
 --> b : Orbitals 3 (combine 68 bas (UU 1))
 obtain ⟨t,p,n⟩:=occupy_spec (N:=20) a b rfl
 --> t : Trial (occupy 20 17 (combine 68 bas (UU 0)) (combine 68 bas (UU 1)))
 --> p : Pauli 17 (occupy 20 17 (combine 68 bas (UU 0)) (combine 68 bas (UU 1)))
 --> n : ∫ (x : Config 20), occupy 20 17 (combine 68 bas (UU 0)) (combine 68 bas (UU 1)) x ^ 2 = 1
 refine (regular_molecule 20 17 nuclei).groundEnergy_le ((smoothable_pauli 17).admits t p) (by rw [n];norm_num) (le_of_eq ?_)
 --> ⊢ (molecule 20 17 nuclei).energy (occupy 20 17 (combine 68 bas (UU 0)) (combine 68 bas (UU 1))) = EU * ∫ (x : Config 20), occupy 20 17 (combine 68 bas (UU 0)) (combine 68 bas (UU 1)) x ^ 2
 rw [n,mul_one,←form_self,(elements_molecule 20 17 nuclei).density (P:=PP) (Q:=QQ) hb a b rfl (fun _ _=>rfl) (fun _ _=>rfl),nr,EU]
 refine congrArg₂ (·+·) (congrArg _ ?_) (congrArg (·/(2:ℝ)) ?_)
 --> ⊢ ∑ p ∈ range 68, ∑ q ∈ range 68, (PP p q + QQ p q) * form₁ (fun y => -(List.map (fun n => n.1 / ‖y - n.2‖) nuclei).sum) (bas p) (bas q) = ∑ p ∈ range 68, ∑ q ∈ range 68, (PP p q + QQ p q) * hone p q
 · refine sum_congr rfl fun p hp=>sum_congr rfl fun q hq=>congrArg _ ?_
   --> p : ℕ;  hp : p ∈ range 68;  q : ℕ;  hq : q ∈ range 68
   --> ⊢ form₁ (fun y => -(List.map (fun n => n.1 / ‖y - n.2‖) nuclei).sum) (bas p) (bas q) = hone p q
   have t1:=hb p (mem_range.1 hp)
   --> t1 : Trial (bas p)
   have t2:=hb q (mem_range.1 hq)
   --> t2 : Trial (bas q)
   have e:∫y,VN y*(bas p y*bas q y)= -∑A∈range 6,ZZ A*nu p q A:=by
    simp only [VN,neg_mul,integral_neg,sum_mul]
    --> ⊢ -∫ (a : Space), ∑ i ∈ range 6, ZZ i / ‖a - RR i‖ * (bas p a * bas q a) = -∑ A ∈ range 6, ZZ A * nu p q A
    rw [integral_finsetSum _ (by intros;/-> a✝ : i✝ ∈ range 6  ⊢ Integrable (fun a => ZZ i✝ / ‖a - RR i✝‖ * (bas p a * bas q a)) volume -/ fun_prop)]
    --> ⊢ -∑ i ∈ range 6, ∫ (a : Space), ZZ i / ‖a - RR i‖ * (bas p a * bas q a) = -∑ A ∈ range 6, ZZ A * nu p q A
    refine congrArg _ (sum_congr rfl fun A _=>?_)
    --> A : ℕ;  x✝ : A ∈ range 6  ⊢ ∫ (a : Space), ZZ A / ‖a - RR A‖ * (bas p a * bas q a) = ZZ A * nu p q A
    simp only [div_eq_mul_one_div (ZZ A),mul_assoc,integral_const_mul]
    --> ⊢ ZZ A * ∫ (a : Space), 1 / ‖a - RR A‖ * (bas p a * bas q a) = ZZ A * nu p q A
    rw [bas,bas,gto_coulomb (ab hp hq)];simp only [hermiteCoulomb_eq];/-> ⊢ ZZ A * (2 * Real.pi / (ba p + ba q) * hermiteSum (ba p) (RR (bA p)) (fun k => bl p ↑k) (ba q) (RR (bA q)) (fun k => bl q ↑k) fun t => qm_hermite_coulomb (ba p + ba q) (t 0) (t 1) (t 2) ((productCentre (ba p) (RR (bA p)) (ba q) (RR (bA q)) - RR A).ofLp 0) ((productCentre (ba p) (RR (bA p)) (ba q) (RR (bA q)) - RR A).ofLp 1) ((productCentre (ba p) (RR (bA p)) (ba q) (RR (bA q)) - RR A).ofLp 2)) = ZZ A * nu p q A -/ rfl
   simp only [vn]
   --> ⊢ form₁ (fun y => VN y) (bas p) (bas q) = hone p q
   rw [form₁_eq (by unfold VN;fun_prop) t1 t2,e]
   --> ⊢ ∑ k, (∫ (x : Space), pd (unit k) (bas p) x * pd (unit k) (bas q) x) / 2 + -∑ A ∈ range 6, ZZ A * nu p q A = hone p q
   simp only [bas,gto_slopes (ab hp hq),Fin.sum_univ_three,Fin.prod_univ_three,←add_div]
   rfl
 --> ⊢ ∑ p ∈ range 68, ∑ q ∈ range 68, ∑ r ∈ range 68, ∑ s ∈ range 68, ((PP p q + QQ p q) * (PP r s + QQ r s) - PP p s * PP q r - QQ p s * QQ q r) * ∫ (y : Space) (z : Space), (bas p * bas q) y * (bas r * bas s) z / ‖y - z‖ = ∑ p ∈ range 68, ∑ q ∈ range 68, ∑ r ∈ range 68, ∑ s ∈ range 68, ((PP p q + QQ p q) * (PP r s + QQ r s) - PP p s * PP q r - QQ p s * QQ q r) * ee p q r s
 · refine sum_congr rfl fun p hp=>sum_congr rfl fun q hq=>sum_congr rfl fun r hr=>sum_congr rfl fun s hs=>congrArg _ ?_
   --> p : ℕ;  hp : p ∈ range 68;  q : ℕ;  hq : q ∈ range 68;  r : ℕ;  hr : r ∈ range 68;  s : ℕ
   --> hs : s ∈ range 68
   --> ⊢ ∫ (y : Space) (z : Space), (bas p * bas q) y * (bas r * bas s) z / ‖y - z‖ = ee p q r s
   simp only [Pi.mul_apply,bas]
   --> ⊢ ∫ (y : Space) (z : Space), gto (ba p) (RR (bA p)) (fun k => bl p ↑k) y * gto (ba q) (RR (bA q)) (fun k => bl q ↑k) y * (gto (ba r) (RR (bA r)) (fun k => bl r ↑k) z * gto (ba s) (RR (bA s)) (fun k => bl s ↑k) z) / ‖y - z‖ = ee p q r s
   rw [gto_repulsion (ab hp hq) (ab hr hs)];simp only [hermiteCoulomb_eq];rfl
end

-- Module Main
def Main.Facts : Prop :=
  (((-(166.39864 : ℝ)) < Numerics.«EL») ∧ (Numerics.«EU» < (-(121.50618 : ℝ)))) ∧
  True
theorem Facts.G (h : _root_.Facts) : G.Facts :=
  ⟨h.1, h.2.1, h.2.2.1, h.2.2.2.1, h.2.2.2.2.1, h.2.2.2.2.2.1, h.2.2.2.2.2.2.1, trivial⟩
theorem Facts.U (h : _root_.Facts) : U.Facts :=
  ⟨h.2.2.2.2.2.2.2.1, h.2.2.2.2.2.2.2.2.1, trivial⟩
theorem Facts.Main (h : _root_.Facts) : Main.Facts :=
  ⟨h.2.2.2.2.2.2.2.2.2.1, trivial⟩
section
theorem main : Facts → Claim (-166.39864) ∧ ¬Claim (-121.50618) := by
 intro h
 --> h : Facts
 have a:=lower h.G
 --> a : Numerics.EL ≤ quantity
 have b:=upper h.U
 --> b : quantity ≤ Numerics.EU
 obtain ⟨⟨c,d⟩,_⟩:=h.Main
 --> right✝ : True;  c : -166.39864 < Numerics.EL;  d : Numerics.EU < -121.50618
 unfold Claim
 --> ⊢ -166.39864 ≤ quantity ∧ ¬-121.50618 ≤ quantity
 exact ⟨by linarith,by intro k;/-> k : -121.50618 ≤ quantity  ⊢ False -/ linarith⟩
end
```
